# The lowest state of a bichromatic lattice: bounds proved in Lean

## Problem

I want a rigorous lower bound on the energy of an atom in an infinite one-dimensional bichromatic optical lattice, made by two standing waves whose wavelengths are in the golden ratio. The Hamiltonian is H = −d²/dx² + 2 sin²x + sin²βx on the whole line, with β = (√5 − 1)/2. Lengths are in units of the inverse wavenumber of the first laser, and energies in units of its recoil energy. The potential never repeats, and lattices like it are used to study Aubry–André localisation with cold atoms. At these depths the lowest state is localised around x = 0, and there are states elsewhere with energies arbitrarily close to it. The known value, from my own calculation on a long grid, is 1.242659519243.

## Result

The exact value is 1.242659519243201921390012208643899980199416285408268205694544743453189747709307… The proved lower and upper bounds agree to 7706 decimal places. The bounds differ by 2.7e-7709 of the upper one. The known value quoted above is only approximate.

## The claim in Lean 4

```lean
import Mathlib

open MeasureTheory

/-- The first standing wave's depth, in its recoil energies. -/
noncomputable def primary : ℝ := 2

/-- The second standing wave's depth, in the same unit. -/
noncomputable def secondary : ℝ := 1

noncomputable def potential (x : ℝ) : ℝ :=
  primary * Real.sin x ^ 2 + secondary * Real.sin ((√5 - 1) / 2 * x) ^ 2

/-- Every state, anywhere on the line, has energy at least `bound`. -/
def Claim (bound : ℝ) : Prop :=
  ∀ ψ : ℝ → ℝ, ContDiff ℝ (⊤ : ℕ∞) ψ → HasCompactSupport ψ →
    bound * ∫ x, ψ x ^ 2 ≤ ∫ x, (deriv ψ x ^ 2 + potential x * ψ x ^ 2)
```

## Numerical facts

These assertions were checked in ball arithmetic. The proof assumes them, as the proposition `Facts` about exact real numbers, with their definitions in the namespace `Numerics`. A body of `...` stands for an array in the certificate.

```python
# Written by solver/run.sh. solver/README.md gives the argument.
bits = 16384

# primary = ka / kq and secondary = kb / kq. The bottom of the spectrum is within `error` of energyHigh + energyLow.
ka = real(2)
kb = real(1)
kq = real(1)
energyHigh = real(233384187086213621008107…(2828 characters)) / real(2) ** 9392
energyLow = real(893682504735663934957651…(2466 characters)) / real(2) ** 17584 + real(941914369453603811439245…(2466 characters)) / real(2) ** 25776
error = 1 / real(2) ** 25608
energy = energyHigh + energyLow
depth = ka / kq + kb / kq + 1

# Sizes, and where to round.
def precision() -> Nat: ...
def span() -> Nat: ...
def first() -> Nat: ...
def top() -> Nat: ...
def terms() -> Nat: ...
def turns() -> Nat: ...
def exactTurns(v: Nat) -> Nat: ...
def rows() -> Nat: ...
def columns() -> Nat: ...
def highRows() -> Nat: ...
def width(i: Nat) -> Nat: ...
def highWidth(i: Nat) -> Nat: ...
def level(i: Nat, c: Nat) -> Nat: ...
def radix() -> Nat: ...
def exactLevels() -> Nat: ...
def denominator() -> Nat: ...
def loss(n: Nat) -> Nat: ...
def blocks() -> Nat: ...
def pairs(J: Nat) -> Nat: ...
def highModes(J: Nat) -> Nat: ...
def grid(J: Nat) -> Nat: ...
def slack(J: Nat) -> Nat: ...
# The certificate: the digits of pi, and for each node a rough logarithmic derivative, decay factor and error bar.
def piWord(k: Nat) -> Nat: ...
def words(J: Nat) -> Nat: ...
def offset(J: Nat) -> Nat: ...
def slopeWord(k: Nat) -> Nat: ...
def decay(i: Nat) -> Real: ...
def barFraction(i: Nat) -> Real: ...
def barGrid(i: Nat) -> Nat: ...

# ---- Arithmetic beyond the working precision.
# A long number is a + b + m, where a and b are exact and m is a small ball. The proof uses only the sum.

@table(65537)
def ulp(g: Nat) -> Real:
    return real(2) ** 32768 / real(2) ** g

# This is x. It drops the bits of the ball's midpoint below ulp(g), to save time and memory.
def cut(x: Real, g: Nat) -> Real:
    return x + ulp(g - precision()) - ulp(g - precision())

# snap(x, g) finds an exact multiple of ulp(g) near x by bisection. The proof assumes nothing about its value.
@table(10, 256)
def mark(k: Nat, d: Nat) -> Real:
    return d * real(256) ** k
def bit(x: Real, k: Nat, d: Nat, w: Nat) -> Nat:
    return d if x < mark(k, d + w) else d + w
def bytes(x: Real, k: Nat) -> Real:
    d = bit(x, k, bit(x, k, bit(x, k, bit(x, k, bit(x, k, bit(x, k, bit(x, k, bit(x, k, 0, 128), 64), 32), 16), 8), 4), 2), 1)
    return mark(k, d) if k == 0 else mark(k, d) + bytes(x - mark(k, d), k - 1)
def digits(x: Real, k: Nat, lead: Nat) -> Real:
    d = bytes(cut(x, 32817 - 80 * k) * ulp(32768 + 80 * k), lead) * ulp(32768 - 80 * k)
    return d if k == 0 else d + digits(x - d, k - 1, 9)
@table(2057)
def bias(k: Nat) -> Real:
    return 0 if k == 0 else 256 * bias(k - 1) + 133
def length(x: Real, d: Nat, k: Nat) -> Nat:
    return d if k == 0 else length(x, d if x < ulp(32776 - 8 * (d + 2 ** (k - 1))) else d + 2 ** (k - 1), k - 1)
def snap(x: Real, g: Nat) -> Real:
    y = x * ulp(65536 - g)
    n = length(abs(y) * (bias(8) * ulp(32829)), 0, 11)
    return 0 if n == 0 else (digits(cut(y + bias(n + 8) * ulp(32832), 32832), (n - 1) // 10, (n - 1) % 10) - bias(n)) * ulp(g)

# The same for an exact x, whose comparisons are faster: a multiple of d ulp(g) near x.
def word(y: Real, d: Nat, w: Nat) -> Nat:
    return d if w == 0 else word(y, d if y < d + w else d + w, w // 2)
def advance(y: Real, w: Nat) -> Real:
    return (y - w) * ulp(32705)
def leftover(y: Real, k: Nat, d: Nat, carry: Nat) -> Real:
    w = word(y, 0, radix() * radix() * radix() // 2)
    r = (carry * radix() % d * radix() % d * radix() % d + w) % d
    return y - (w - real(r)) if k == 0 else leftover(advance(y, w), k - 1, d, r)
# Short runs free their temporaries sooner, which avoids page faults.
def leftovers(y: Real, runs: Nat, d: Nat) -> Real:
    return y if runs == 0 else leftovers(leftover(y, 24, d, 0), runs - 1, d)
def multiple(x: Real, g: Nat, d: Nat) -> Real:
    k = 8 * length(abs(x) * ulp(65536 - g), 0, 11) // 63
    return x - leftovers(leftover(abs(x) * ulp(65536 - g + 63 * k), k % 24, d, 0), k // 24, d) * (-ulp(g) if x < 0 else ulp(g))
def rounded(x: Real, g: Nat, size: Nat) -> Real:
    return multiple(x, g, 1) if size + 128 < precision() else snap(x, g)

# x y - t and x y + s z w - t, in an order that cancels the leading bits exactly.
def times(xa: Real, xb: Real, xm: Real, ya: Real, yb: Real, ym: Real, t: Real) -> Real:
    x = xa + xb
    return x * ya - t + x * yb + (x * ym + xm * (ya + yb + ym))
def times2(xa: Real, xb: Real, xm: Real, ya: Real, yb: Real, ym: Real, za: Real, zb: Real, zm: Real, s: Real, wa: Real, wb: Real, wm: Real, t: Real) -> Real:
    x = xa + xb
    z = s * (za + zb)
    return x * ya + z * wa - t + (x * yb + z * wb) + (x * ym + z * wm + xm * (ya + yb + ym) + s * zm * (wa + wb + wm))

# This is x if |x| <= tiny, which the proof shows. Its ball has a radius of about tiny, however wide that of x is.
tiny = ulp(top())
def small(x: Real) -> Real:
    y = max(-1, min(1, arctan(x / tiny)))
    return tiny * (sin(y) / cos(y))

# ---- beta, pi, and sines and cosines, as long numbers.

beta = (sqrt(5) - 1) / 2
@table(1)
def golden_a(q: Nat) -> Real:
    return snap(beta, min(top() - span(), first()))
@table(1)
def golden_b(q: Nat) -> Real:
    return snap(beta - golden_a(q), top() - span())
@table(1)
def golden_m(q: Nat) -> Real:
    return -times(golden_a(q), golden_b(q), 0, golden_a(q), golden_b(q), 0, 1 - (golden_a(q) + golden_b(q))) / (1 + (golden_a(q) + golden_b(q)) + beta)
assert 0 < 1 + (golden_a(0) + golden_b(0)) + beta

piHigh = sum(piWord(k) * ulp(32816 + 64 * k) for k in range(words(0)))
piNear = sum(piWord(words(0) + k) * ulp(32816 + 64 * (words(0) + k)) for k in range(precision() // 64))
piLow = piNear + small(pi - (piHigh + piNear))
def roughAngle(q: Nat) -> Real:
    return pi / 7 if q == 0 else pi * beta if q == 1 else piHigh + piNear
@table(3)
def angle_a(q: Nat) -> Real:
    return snap(roughAngle(q), min(top() - span(), first()))
@table(3)
def angle_b(q: Nat) -> Real:
    return snap(roughAngle(q) - angle_a(q), top() - span())
@table(3)
def angle_m(q: Nat) -> Real:
    return (piHigh - 7 * (angle_a(q) + angle_b(q)) + piLow) / 7 if q == 0 else times(piHigh, 0, piLow, golden_a(0), golden_b(0), golden_m(0), (angle_a(q) + angle_b(q))) if q == 1 else piHigh - (angle_a(q) + angle_b(q)) + piNear
@table(3, terms())
def roughTaylor(q: Nat, n: Nat) -> Real:
    return 1 if n == 0 else roughTaylor(q, n - 1) * (angle_a(q) + angle_b(q) + angle_m(q)) / n
@table(3, terms())
def taylor_a(q: Nat, n: Nat) -> Real:
    return snap(roughTaylor(q, n), min(top() - span(), first()))
@table(3, terms())
def taylor_b(q: Nat, n: Nat) -> Real:
    return snap(roughTaylor(q, n) - taylor_a(q, n), top() - span())
@table(3, terms())
def taylor_m(q: Nat, n: Nat) -> Real:
    return 1 - (taylor_a(q, n) + taylor_b(q, n)) if n == 0 else times(taylor_a(q, n - 1), taylor_b(q, n - 1), taylor_m(q, n - 1), angle_a(q), angle_b(q), angle_m(q), n * (taylor_a(q, n) + taylor_b(q, n))) / n
def sign(c: Nat) -> Real:
    return -1 if c == 0 else 1
def trig(c: Nat, x: Real) -> Real:
    return cos(x) if c == 0 else sin(x)
@table(terms(), 2)
def unit(n: Nat, c: Nat) -> Real:
    return real(1 - c) if n == 0 else sign(c) * unit(n - 1, 1 - c)
def series(q: Nat, c: Nat, t: Real) -> Real:
    return sum(unit(n, c) * (taylor_a(q, n) + taylor_b(q, n)) for n in range(terms())) - t + sum(unit(n, c) * taylor_m(q, n) for n in range(terms()))
assert 8 <= terms() and 0 < tiny and 8 * (real(4) ** terms() / factorial(terms())) <= tiny and abs(pi - (piHigh + piNear)) <= 0.5 and 4 * abs(series(2, 1, 0)) <= tiny

# turn(v, n, c) is trig(c, n * step(v)).
def step(v: Nat) -> Real:
    return roughAngle(v) if v < 2 else 128 * step(v - 1)
@table(4, turns(), 2)
def turn_a(v: Nat, n: Nat, c: Nat) -> Real:
    return snap(trig(c, n * step(v)), min(top() - span(), first())) if n <= exactTurns(v) else 0
@table(4, turns(), 2)
def turn_b(v: Nat, n: Nat, c: Nat) -> Real:
    return snap(trig(c, n * step(v)) - turn_a(v, n, c), top() - span()) if n <= exactTurns(v) else 0
@table(4, turns(), 2)
def turn_m(v: Nat, n: Nat, c: Nat) -> Real:
    return real(1 - c) - (turn_a(v, n, c) + turn_b(v, n, c)) if n == 0 else (series(v, c, (turn_a(v, n, c) + turn_b(v, n, c))) + small(trig(c, roughAngle(v)) - series(v, c, 0)) if v < 2 else (turn_a(v - 1, 128, c) + turn_b(v - 1, 128, c)) - (turn_a(v, n, c) + turn_b(v, n, c)) + turn_m(v - 1, 128, c)) if n == 1 else times2(turn_a(v, n // 2, c), turn_b(v, n // 2, c), turn_m(v, n // 2, c), turn_a(v, n - n // 2, 0), turn_b(v, n - n // 2, 0), turn_m(v, n - n // 2, 0), turn_a(v, n // 2, 1 - c), turn_b(v, n // 2, 1 - c), turn_m(v, n // 2, 1 - c), sign(c), turn_a(v, n - n // 2, 1), turn_b(v, n - n // 2, 1), turn_m(v, n - n // 2, 1), (turn_a(v, n, c) + turn_b(v, n, c)))

# ---- Two solutions across half a cell, for every phase of the second wave.
# With y = 2 x / 7, t = 2 - 2 cos y and omega = 7 beta - 2, entry (p, 14 + 2 m + e, n + 1) of high + low is the
# coefficient of t^m sin(y)^e times a sine or cosine of n (omega y + phase) in solution p.

def roughFactor(k: Nat) -> Real:
    return 392 * kb - 784 * kq * energy if k == 0 else 64 * kq * (2 - 7 * beta)
@table(2, max(top() - 32768, precision()) // 64 + 3)
def factor_a(k: Nat, q: Nat) -> Real:
    return snap(roughFactor(k), min(min(32768 + 64 * q, top()) - span(), first()))
@table(2, max(top() - 32768, precision()) // 64 + 3)
def factor_b(k: Nat, q: Nat) -> Real:
    return snap(roughFactor(k) - factor_a(k, q), min(32768 + 64 * q, top()) - span())
@table(2, max(top() - 32768, precision()) // 64 + 3)
def factor_m(k: Nat, q: Nat) -> Real:
    return cut(392 * kb - 784 * kq * energyHigh - (factor_a(k, q) + factor_b(k, q)) - 784 * kq * energyLow if k == 0 else 64 * kq * (2 - 7 * (golden_a(0) + golden_b(0))) - (factor_a(k, q) + factor_b(k, q)) - 448 * kq * golden_m(0), 32768 + 64 * q)
@table(2, max(top() - 32768, precision()) // 64 + 3)
def factor(k: Nat, q: Nat) -> Real:
    return (factor_a(k, q) + factor_b(k, q) + factor_m(k, q))
kd = 64 * kq
ke = 196 * ka
kf = -49 * kb
def pivot(j: Nat) -> Real:
    return kd * ((j + 1) * (j + 2))
def diagonal(j: Nat, n: Nat) -> Real:
    return kd * (((j + 1) // 2) * ((j + 1) // 2) + 31 * n * n)
def drift(j: Nat, n: Nat, x1: Real, x3: Real) -> Real:
    return (n * (j // 2)) * x3 - (n * (2 * j + 2)) * x1 if j % 2 == 0 else (n * (2 * j + 2)) * x1
wave1 = 49 * ke
wave2 = 196 * ke
wave3 = 294 * ke
wave4 = 210 * ke
wave5 = 77 * ke
wave6 = 14 * ke
def waves(p: Nat, j: Nat, n: Nat, v1: Real, v2: Real, v3: Real, v4: Real, v5: Real, v6: Real, v7: Real, l2: Real, r2: Real, l4: Real, r4: Real, l6: Real, r6: Real, l3: Real, r3: Real, l5: Real, r5: Real, l7: Real, r7: Real) -> Real:
    k = kf if 0 < n else 2 * kf if (j + p) % 2 == 0 else 0
    return wave1 * v1 - wave2 * v2 + wave3 * v3 - wave4 * v4 + wave5 * v5 - wave6 * v6 + ke * v7 + (2 * k) * (l6 + r6) + ((4 * k) * (l2 + r2) - (8 * k) * (l4 + r4 + l3 - r3) + (6 * k) * (l5 - r5) - k * (l7 - r7) if j % 2 == 0 else (4 * k) * (l2 + r2 - l5 + r5) - (8 * k) * (l4 + r4 - l3 + r3))
def plain(q: Nat, j: Nat, n: Nat, x1: Real, x2: Real, x3: Real, rest: Real) -> Real:
    return (factor(0, q) + (11 * n * n) * factor(1, q) + diagonal(j, n)) * x2 + factor(1, q) * drift(j, n, x1, x3) + rest
def exact(q: Nat, j: Nat, n: Nat, x1: Real, x2: Real, x3: Real, rest: Real, x0: Real) -> Real:
    y = drift(j, n, x1, x3)
    return (factor_a(0, q) + (11 * n * n) * factor_a(1, q) + diagonal(j, n)) * x2 + factor_a(1, q) * y + (rest - pivot(j) * x0) + ((factor_b(0, q) + (11 * n * n) * factor_b(1, q)) * x2 + factor_b(1, q) * y) + ((factor_m(0, q) + (11 * n * n) * factor_m(1, q)) * x2 + factor_m(1, q) * y)
def start(p: Nat, i: Nat, c: Nat) -> Real:
    return 2 if i == 14 + p and c == 1 else 0
def kept(p: Nat, i: Nat, c: Nat) -> Nat:
    return 1 if i < 2 * rows() and c < columns() and (i + p) % 2 < c and c < width(i) else 0
def reach(i: Nat) -> Nat:
    return highWidth(i) if i < 2 * highRows() else 0
def scale(j: Nat) -> Nat:
    return j * 116798 // 100000
def place(i: Nat, c: Nat) -> Nat:
    return top() + (3 * c - i) // 7 - scale(i - 14)
assert 8 <= rows() and 2 <= columns() and highRows() <= rows() and all(reach(i + 1) <= reach(i) for i in range(2 * highRows()))

@table(2, 2 * highRows(), reach(0) + 1)
def rough(p: Nat, i: Nat, c: Nat) -> Real:
    return start(p, i, c) if i < 16 else cut(plain(min(level(i // 8, c) + 4 - span() // 64, precision() // 64), i - 16, c - 1, rough(p, i - 1, c), rough(p, i - 2, c), rough(p, i - 3, c), waves(p, i - 16, c - 1, rough(p, i - 4, c), rough(p, i - 6, c), rough(p, i - 8, c), rough(p, i - 10, c), rough(p, i - 12, c), rough(p, i - 14, c), rough(p, i - 16, c), rough(p, i - 2, c - 1), rough(p, i - 2, c + 1), rough(p, i - 4, c - 1), rough(p, i - 4, c + 1), rough(p, i - 6, c - 1), rough(p, i - 6, c + 1), rough(p, i - 3, c - 1), rough(p, i - 3, c + 1), rough(p, i - 5, c - 1), rough(p, i - 5, c + 1), rough(p, i - 7, c - 1), rough(p, i - 7, c + 1))) / pivot(i - 16), place(i, c) + 96 - span()) if c < reach(i) and kept(p, i, c) == 1 else 0
# `high` is exact and near `rough`. The first 16 rows of each band are rounded from it, and the others follow from those.
bands = 2 * highRows() // 128 + 1
@table(2, bands, 16, reach(0) + 2)
def seed(p: Nat, b: Nat, t: Nat, c: Nat) -> Real:
    i = 128 * b + t
    return snap(rough(p, i, c), place(i, c) - span()) if c < reach(i) and kept(p, i, c) == 1 else 0
def follow(p: Nat, i: Nat, c: Nat, x1: Real, x2: Real, x3: Real, v1: Real, v2: Real, v3: Real, v4: Real, v5: Real, v6: Real, v7: Real, l2: Real, r2: Real, l4: Real, r4: Real, l6: Real, r6: Real, l3: Real, r3: Real, l5: Real, r5: Real, l7: Real, r7: Real) -> Real:
    q = level(i // 8, c)
    omega = (factor_a(1, q) + factor_b(1, q))
    x = ((factor_a(0, q) + factor_b(0, q)) + (11 * (c - 1) * (c - 1)) * omega + diagonal(i - 16, c - 1)) * x2 + omega * drift(i - 16, c - 1, x1, x3) + waves(p, i - 16, c - 1, v1, v2, v3, v4, v5, v6, v7, l2, r2, l4, r4, l6, r6, l3, r3, l5, r5, l7, r7)
    return 0 if kept(p, i, c) == 0 else multiple(x, place(i, c) - span() - 6, denominator() * (i - 15) * (i - 14)) / pivot(i - 16) if q < exactLevels() else snap(x / pivot(i - 16), place(i, c) - span())
@table(2, bands, reach(0) + 2)
def row16(p: Nat, b: Nat, c: Nat) -> Real:
    return follow(p, 128 * b + 16, c, seed(p, b, 15, c), seed(p, b, 14, c), seed(p, b, 13, c), seed(p, b, 12, c), seed(p, b, 10, c), seed(p, b, 8, c), seed(p, b, 6, c), seed(p, b, 4, c), seed(p, b, 2, c), seed(p, b, 0, c), seed(p, b, 14, c - 1), seed(p, b, 14, c + 1), seed(p, b, 12, c - 1), seed(p, b, 12, c + 1), seed(p, b, 10, c - 1), seed(p, b, 10, c + 1), seed(p, b, 13, c - 1), seed(p, b, 13, c + 1), seed(p, b, 11, c - 1), seed(p, b, 11, c + 1), seed(p, b, 9, c - 1), seed(p, b, 9, c + 1)) if c < reach(128 * b + 16) else 0
@table(2, bands, reach(0) + 2)
def row17(p: Nat, b: Nat, c: Nat) -> Real:
    return follow(p, 128 * b + 17, c, row16(p, b, c), seed(p, b, 15, c), seed(p, b, 14, c), seed(p, b, 13, c), seed(p, b, 11, c), seed(p, b, 9, c), seed(p, b, 7, c), seed(p, b, 5, c), seed(p, b, 3, c), seed(p, b, 1, c), seed(p, b, 15, c - 1), seed(p, b, 15, c + 1), seed(p, b, 13, c - 1), seed(p, b, 13, c + 1), seed(p, b, 11, c - 1), seed(p, b, 11, c + 1), seed(p, b, 14, c - 1), seed(p, b, 14, c + 1), seed(p, b, 12, c - 1), seed(p, b, 12, c + 1), seed(p, b, 10, c - 1), seed(p, b, 10, c + 1)) if c < reach(128 * b + 17) else 0
@table(2, bands, reach(0) + 2)
def row18(p: Nat, b: Nat, c: Nat) -> Real:
    return follow(p, 128 * b + 18, c, row17(p, b, c), row16(p, b, c), seed(p, b, 15, c), seed(p, b, 14, c), seed(p, b, 12, c), seed(p, b, 10, c), seed(p, b, 8, c), seed(p, b, 6, c), seed(p, b, 4, c), seed(p, b, 2, c), row16(p, b, c - 1), row16(p, b, c + 1), seed(p, b, 14, c - 1), seed(p, b, 14, c + 1), seed(p, b, 12, c - 1), seed(p, b, 12, c + 1), seed(p, b, 15, c - 1), seed(p, b, 15, c + 1), seed(p, b, 13, c - 1), seed(p, b, 13, c + 1), seed(p, b, 11, c - 1), seed(p, b, 11, c + 1)) if c < reach(128 * b + 18) else 0
@table(2, bands, reach(0) + 2)
def row19(p: Nat, b: Nat, c: Nat) -> Real:
    return follow(p, 128 * b + 19, c, row18(p, b, c), row17(p, b, c), row16(p, b, c), seed(p, b, 15, c), seed(p, b, 13, c), seed(p, b, 11, c), seed(p, b, 9, c), seed(p, b, 7, c), seed(p, b, 5, c), seed(p, b, 3, c), row17(p, b, c - 1), row17(p, b, c + 1), seed(p, b, 15, c - 1), seed(p, b, 15, c + 1), seed(p, b, 13, c - 1), seed(p, b, 13, c + 1), row16(p, b, c - 1), row16(p, b, c + 1), seed(p, b, 14, c - 1), seed(p, b, 14, c + 1), seed(p, b, 12, c - 1), seed(p, b, 12, c + 1)) if c < reach(128 * b + 19) else 0
@table(2, bands, reach(0) + 2)
def row20(p: Nat, b: Nat, c: Nat) -> Real:
    return follow(p, 128 * b + 20, c, row19(p, b, c), row18(p, b, c), row17(p, b, c), row16(p, b, c), seed(p, b, 14, c), seed(p, b, 12, c), seed(p, b, 10, c), seed(p, b, 8, c), seed(p, b, 6, c), seed(p, b, 4, c), row18(p, b, c - 1), row18(p, b, c + 1), row16(p, b, c - 1), row16(p, b, c + 1), seed(p, b, 14, c - 1), seed(p, b, 14, c + 1), row17(p, b, c - 1), row17(p, b, c + 1), seed(p, b, 15, c - 1), seed(p, b, 15, c + 1), seed(p, b, 13, c - 1), seed(p, b, 13, c + 1)) if c < reach(128 * b + 20) else 0
# Left out here: 321 repetitive lines, which define row21, row22, row23, row24, row25, row26, row27, row28, row29, row30, row31, row32 and more.

def banded(p: Nat, b: Nat, t: Nat, c: Nat) -> Real:
    return seed(p, b, t, c) if t < 16 else ((((((row16(p, b, c) if t < 17 else (row17(p, b, c) if t < 18 else row18(p, b, c))) if t < 19 else ((row19(p, b, c) if t < 20 else row20(p, b, c)) if t < 21 else (row21(p, b, c) if t < 22 else row22(p, b, c)))) if t < 23 else ((row23(p, b, c) if t < 24 else (row24(p, b, c) if t < 25 else row25(p, b, c))) if t < 26 else ((row26(p, b, c) if t < 27 else row27(p, b, c)) if t < 28 else (row28(p, b, c) if t < 29 else row29(p, b, c))))) if t < 30 else (((row30(p, b, c) if t < 31 else (row31(p, b, c) if t < 32 else row32(p, b, c))) if t < 33 else ((row33(p, b … (3066 more characters)
def high(p: Nat, i: Nat, c: Nat) -> Real:
    return banded(p, i // 128, i % 128, c) if c < reach(i) and kept(p, i, c) == 1 else 0
@table(2, 2 * rows() + 16, columns() + 2)
def low(p: Nat, i: Nat, c: Nat) -> Real:
    return start(p, i, c) - (high(p, i, c) if c < reach(i) else 0) if i < 16 else cut((plain(level(i // 8, c), i - 16, c - 1, low(p, i - 1, c), low(p, i - 2, c), low(p, i - 3, c), waves(p, i - 16, c - 1, low(p, i - 4, c), low(p, i - 6, c), low(p, i - 8, c), low(p, i - 10, c), low(p, i - 12, c), low(p, i - 14, c), low(p, i - 16, c), low(p, i - 2, c - 1), low(p, i - 2, c + 1), low(p, i - 4, c - 1), low(p, i - 4, c + 1), low(p, i - 6, c - 1), low(p, i - 6, c + 1), low(p, i - 3, c - 1), low(p, i - 3, c + 1), low(p, i - 5, c - 1), low(p, i - 5, c + 1), low(p, i - 7, c - 1), low(p, i - 7, c + 1))) + exact(level(i // 8, c), i - 16, c - 1, high(p, i - 1, c), high(p, i - 2, c), high(p, i - 3, c), waves(p, i - 16, c - 1, high(p, i - 4, c), high(p, i - 6, c), high(p, i - 8, c), high(p, i - 10, c), high(p, i - 12, c), high(p, i - 14, c), high(p, i - 16, c), high(p, i - 2, c - 1), high(p, i - 2, c + 1), high(p, i - 4, c - 1), high(p, i - 4, c + 1), high(p, i - 6, c - 1), high(p, i - 6, c + 1), high(p, i - 3, c - 1), high(p, i - 3, c + 1), high(p, i - 5, c - 1), high(p, i - 5, c + 1), high(p, i - 7, c - 1), high(p, i - 7, c + 1)), high(p, i, c)) if c <= reach(i - 16) and 0 < reach(i - 16) else plain(level(i // 8, c), i - 16, c - 1, low(p, i - 1, c), low(p, i - 2, c), low(p, i - 3, c), waves(p, i - 16, c - 1, low(p, i - 4, c), low(p, i - 6, c), low(p, i - 8, c), low(p, i - 10, c), low(p, i - 12, c), low(p, i - 14, c), low(p, i - 16, c), low(p, i - 2, c - 1), low(p, i - 2, c + 1), low(p, i - 4, c - 1), low(p, i - 4, c + 1), low(p, i - 6, c - 1), low(p, i - 6, c + 1), low(p, i - 3, c - 1), low(p, i - 3, c + 1), low(p, i - 5, c - 1), low(p, i - 5, c + 1), low(p, i - 7, c - 1), low(p, i - 7, c + 1)))) / pivot(i - 16), place(i, c)) if kept(p, i, c) == 1 else 0
# Left out here: 3 repetitive lines, which define numerator.

# The coefficients that were dropped leave a residual in the differential equation. Gronwall's lemma bounds its effect.
edge = 2 - 2 * cos(pi / 7)
@table(rows() + 1)
def edgePower(m: Nat) -> Real:
    return edge ** m
residual = sum(0 if kept(p, j + 16, n + 1) == 1 else abs(numerator(p, j + 16, n + 1)) * edgePower(j // 2) for n in range(columns()) for p in range(2) for j in range(2 * rows())) / (784 * kq)
cellError = show(4 * residual * exp(2 * depth))

# Their values at the edge of the cell. f = 0, 1, 2 are solution 0, solution 1 and the latter's derivative in y.
edgeSine = sin(pi / 7)
@table(2 * rows() + 2)
def basis_a(j: Nat) -> Real:
    return snap(edgePower(j // 2) * (1 if j % 2 == 0 else edgeSine), min(top() + scale(j) - span(), first() + scale(j)))
@table(2 * rows() + 2)
def basis_b(j: Nat) -> Real:
    return snap(edgePower(j // 2) * (1 if j % 2 == 0 else edgeSine) - basis_a(j), top() + scale(j) - span())
@table(2 * rows() + 2)
def basis_m(j: Nat) -> Real:
    return 1 - (basis_a(j) + basis_b(j)) if j == 0 else (turn_a(0, 1, 1) + turn_b(0, 1, 1)) - (basis_a(j) + basis_b(j)) + turn_m(0, 1, 1) if j == 1 else times(basis_a(j - 2), basis_b(j - 2), basis_m(j - 2), 2 - 2 * turn_a(0, 1, 0), -2 * turn_b(0, 1, 0), -2 * turn_m(0, 1, 0), (basis_a(j) + basis_b(j)))
@table(2, 2 * rows())
def weight_a(d: Nat, j: Nat) -> Real:
    return basis_a(j) if d == 0 else j * basis_a(j - 1) - ((j % 2) * (j + 1)) / 4 * basis_a(j + 1)
@table(2, 2 * rows())
def weight_b(d: Nat, j: Nat) -> Real:
    return basis_b(j) if d == 0 else j * basis_b(j - 1) - ((j % 2) * (j + 1)) / 4 * basis_b(j + 1)
@table(2, 2 * rows())
def weight_m(d: Nat, j: Nat) -> Real:
    return basis_m(j) if d == 0 else j * basis_m(j - 1) - ((j % 2) * (j + 1)) / 4 * basis_m(j + 1)
# At the edge t^3 = 5 t^2 - 6 t + 1, so 16 rows need only three long multiplications. cubic(r, s) is the part t^s of (t_a(r - 1) + t_b(r - 1)).
@table(18, 3)
def cubic(r: Nat, s: Nat) -> Real:
    return (6 if s == 0 else -5 if s == 1 else 1) if r == 0 else cubic(r - 1, 2) if s == 0 else cubic(r - 1, s - 1) + (-6 if s == 1 else 5) * cubic(r - 1, 2)
@table(2, 2, rows(), 3)
def mix(d: Nat, e: Nat, m: Nat, s: Nat) -> Real:
    return cubic(m % 16 + 1, s) if d == 0 else (2 * m + e) * cubic(m % 16 + e, s) - (e * (m + 1)) / 2 * cubic(m % 16 + 2, s)
@table(2 * rows())
def basis(j: Nat) -> Real:
    return (basis_a(j) + basis_b(j) + basis_m(j))
@table(columns(), 3, 2)
def total_a(n: Nat, f: Nat, e: Nat) -> Real:
    return sum(high(min(f, 1), 2 * m + e + 14, n + 1) * weight_a(f // 2, 2 * m + e) if n + 1 < reach(2 * m + e + 14) else 0 for m in range(highRows()))
@table(columns(), 3, 2)
def total_b(n: Nat, f: Nat, e: Nat) -> Real:
    return sum(high(min(f, 1), 2 * m + e + 14, n + 1) * weight_b(f // 2, 2 * m + e) if n + 1 < reach(2 * m + e + 14) else 0 for m in range(highRows()))
@table(columns(), 3, 2)
def total_m(n: Nat, f: Nat, e: Nat) -> Real:
    return sum(high(min(f, 1), 2 * m + e + 14, n + 1) * weight_m(f // 2, 2 * m + e) if n + 1 < reach(2 * m + e + 14) else 0 for m in range(highRows())) + sum(sum(mix(f // 2, e, 16 * q + r, s) * low(min(f, 1), 2 * (16 * q + r) + e + 14, n + 1) for r in range(16)) * cut(basis(2 * (16 * q + s) + (e + f // 2) % 2), 32832 + scale(32 * q) + 64 * max(level(4 * q + 1, n + 1), level(4 * q + 5, n + 1))) for q in range(rows() // 16) for s in range(3))
def combine(sa: Real, sb: Real, sm: Real, h: Real, l: Real) -> Real:
    return sa + h * (7 * golden_a(0) - 2) + (sb + h * (7 * golden_b(0))) + (sm + h * (7 * golden_m(0)) + l * (7 * beta - 2))
@table(columns(), 3, 2)
def value_a(n: Nat, f: Nat, e: Nat) -> Real:
    return snap((total_a(n, f, e) + total_b(n, f, e) + total_m(n, f, e)) + sign(e) * ((f // 2) * n) * (7 * beta - 2) * (total_a(n, 1, 1 - e) + total_b(n, 1, 1 - e) + total_m(n, 1, 1 - e)), min(top() - span(), first()))
@table(columns(), 3, 2)
def value_b(n: Nat, f: Nat, e: Nat) -> Real:
    return snap((total_a(n, f, e) + total_b(n, f, e) + total_m(n, f, e)) + sign(e) * ((f // 2) * n) * (7 * beta - 2) * (total_a(n, 1, 1 - e) + total_b(n, 1, 1 - e) + total_m(n, 1, 1 - e)) - value_a(n, f, e), top() - span())
@table(columns(), 3, 2)
def value_m(n: Nat, f: Nat, e: Nat) -> Real:
    return total_a(n, f, e) - (value_a(n, f, e) + value_b(n, f, e)) + total_b(n, f, e) + total_m(n, f, e) if f < 2 else combine(total_a(n, f, e) - (value_a(n, f, e) + value_b(n, f, e)), total_b(n, f, e), total_m(n, f, e), sign(e) * n * (value_a(n, f - 1, 1 - e) + value_b(n, f - 1, 1 - e)), sign(e) * n * value_m(n, f - 1, 1 - e))
def mode_a(n: Nat, f: Nat, c: Nat) -> Real:
    return (0.5 if n == 0 else 1) * (-sign(c) * value_a(n, f, c) if f == 0 else value_a(n, f, 1 - c))
def mode_b(n: Nat, f: Nat, c: Nat) -> Real:
    return (0.5 if n == 0 else 1) * (-sign(c) * value_b(n, f, c) if f == 0 else value_b(n, f, 1 - c))
def mode_m(n: Nat, f: Nat, c: Nat) -> Real:
    return (0.5 if n == 0 else 1) * (-sign(c) * value_m(n, f, c) if f == 0 else value_m(n, f, 1 - c))
# The Fourier coefficients of the half cell's transfer matrix, in the phase of the second wave at the cell's edge.
@table(columns(), 3, 2)
def fourier_a(n: Nat, f: Nat, c: Nat) -> Real:
    return snap((mode_a(n, f, c) + mode_b(n, f, c) + mode_m(n, f, c)) * (turn_a(0, 2 * (n % 7), 0) + turn_b(0, 2 * (n % 7), 0) + turn_m(0, 2 * (n % 7), 0)) + sign(c) * (mode_a(n, f, 1 - c) + mode_b(n, f, 1 - c) + mode_m(n, f, 1 - c)) * (turn_a(0, 2 * (n % 7), 1) + turn_b(0, 2 * (n % 7), 1) + turn_m(0, 2 * (n % 7), 1)), min(top() - span(), first()))
@table(columns(), 3, 2)
def fourier_b(n: Nat, f: Nat, c: Nat) -> Real:
    return snap((mode_a(n, f, c) + mode_b(n, f, c) + mode_m(n, f, c)) * (turn_a(0, 2 * (n % 7), 0) + turn_b(0, 2 * (n % 7), 0) + turn_m(0, 2 * (n % 7), 0)) + sign(c) * (mode_a(n, f, 1 - c) + mode_b(n, f, 1 - c) + mode_m(n, f, 1 - c)) * (turn_a(0, 2 * (n % 7), 1) + turn_b(0, 2 * (n % 7), 1) + turn_m(0, 2 * (n % 7), 1)) - fourier_a(n, f, c), top() - span())
@table(columns(), 3, 2)
def fourier_m(n: Nat, f: Nat, c: Nat) -> Real:
    return cut(times2(mode_a(n, f, c), mode_b(n, f, c), mode_m(n, f, c), turn_a(0, 2 * (n % 7), 0), turn_b(0, 2 * (n % 7), 0), turn_m(0, 2 * (n % 7), 0), mode_a(n, f, 1 - c), mode_b(n, f, 1 - c), mode_m(n, f, 1 - c), sign(c), turn_a(0, 2 * (n % 7), 1), turn_b(0, 2 * (n % 7), 1), turn_m(0, 2 * (n % 7), 1), (fourier_a(n, f, c) + fourier_b(n, f, c))), top())
@table(columns())
def amplitude(n: Nat) -> Real:
    return cut(sum(abs((fourier_a(n, f, c) + fourier_b(n, f, c) + fourier_m(n, f, c))) for f in range(3) for c in range(2)), 32832 + loss(n))

# ---- The Riccati recursion from far away to the origin, in blocks of 256 half cells.

@table(64, 2, columns())
def baby_a(i: Nat, c: Nat, n: Nat) -> Real:
    return snap((turn_a(1, n * (2 * i + 1) % 128, c) + turn_b(1, n * (2 * i + 1) % 128, c) + turn_m(1, n * (2 * i + 1) % 128, c)) * (turn_a(2, n * (2 * i + 1) // 128, 0) + turn_b(2, n * (2 * i + 1) // 128, 0) + turn_m(2, n * (2 * i + 1) // 128, 0)) + sign(c) * (turn_a(1, n * (2 * i + 1) % 128, 1 - c) + turn_b(1, n * (2 * i + 1) % 128, 1 - c) + turn_m(1, n * (2 * i + 1) % 128, 1 - c)) * (turn_a(2, n * (2 * i + 1) // 128, 1) + turn_b(2, n * (2 * i + 1) // 128, 1) + turn_m(2, n * (2 * i + 1) // 128, 1)), min(max(top() - loss(n), 32800) - span(), first())) if n < highModes(0) else 0
@table(64, 2, columns())
def baby_b(i: Nat, c: Nat, n: Nat) -> Real:
    return snap((turn_a(1, n * (2 * i + 1) % 128, c) + turn_b(1, n * (2 * i + 1) % 128, c) + turn_m(1, n * (2 * i + 1) % 128, c)) * (turn_a(2, n * (2 * i + 1) // 128, 0) + turn_b(2, n * (2 * i + 1) // 128, 0) + turn_m(2, n * (2 * i + 1) // 128, 0)) + sign(c) * (turn_a(1, n * (2 * i + 1) % 128, 1 - c) + turn_b(1, n * (2 * i + 1) % 128, 1 - c) + turn_m(1, n * (2 * i + 1) % 128, 1 - c)) * (turn_a(2, n * (2 * i + 1) // 128, 1) + turn_b(2, n * (2 * i + 1) // 128, 1) + turn_m(2, n * (2 * i + 1) // 128, 1)) - baby_a(i, c, n), max(top() - loss(n), 32800) - span()) if n < highModes(0) else 0
@table(64, 2, columns())
def baby_m(i: Nat, c: Nat, n: Nat) -> Real:
    return cut(times2(turn_a(1, n * (2 * i + 1) % 128, c), turn_b(1, n * (2 * i + 1) % 128, c), turn_m(1, n * (2 * i + 1) % 128, c), turn_a(2, n * (2 * i + 1) // 128, 0), turn_b(2, n * (2 * i + 1) // 128, 0), turn_m(2, n * (2 * i + 1) // 128, 0), turn_a(1, n * (2 * i + 1) % 128, 1 - c), turn_b(1, n * (2 * i + 1) % 128, 1 - c), turn_m(1, n * (2 * i + 1) % 128, 1 - c), sign(c), turn_a(2, n * (2 * i + 1) // 128, 1), turn_b(2, n * (2 * i + 1) // 128, 1), turn_m(2, n * (2 * i + 1) // 128, 1), (baby_a(i, c, n) + baby_b(i, c, n))), max(top() - loss(n), 32800))
def slope(i: Nat) -> Real:
    return sum(slopeWord(offset(i // 256) + (i % 256) * words(i // 256) + k) * ulp(32816 + 64 * k) for k in range(words(i // 256))) - 32768
def bar(i: Nat) -> Real:
    return barFraction(i) * ulp(barGrid(i))

# The slope at node i + 1 is slope(i + 1) + l, give or take bar(i + 1). This returns the l of node i, or 2 if a check fails.
def riccati(i: Nat, g: Nat, eps: Real, r0: Real, r1: Real, B: Real, X: Real, Y: Real, defect: Real, l: Real) -> Real:
    shift = B * l
    spread = eps * (2 + abs(r1)) + (B + eps) * bar(i + 1)
    return cut((defect + shift * Y) / ((X - shift) * B), g) if abs(l) <= 1 and 0 < decay(i) and eps < B and 1 <= decay(i) * (X - shift - spread) and decay(i) * decay(i) * spread + eps * (2 + abs(r0)) <= (B - eps) * bar(i) else 2

def block(J: Nat, last: Real) -> Real:
    @table(2 * pairs(J), 2)
    def giant_a(n: Nat, c: Nat) -> Real:
        return snap((turn_a(2, n * (2 * J + 1) % 128, c) + turn_b(2, n * (2 * J + 1) % 128, c) + turn_m(2, n * (2 * J + 1) % 128, c)) * (turn_a(3, n * (2 * J + 1) // 128, 0) + turn_b(3, n * (2 * J + 1) // 128, 0) + turn_m(3, n * (2 * J + 1) // 128, 0)) + sign(c) * (turn_a(2, n * (2 * J + 1) % 128, 1 - c) + turn_b(2, n * (2 * J + 1) % 128, 1 - c) + turn_m(2, n * (2 * J + 1) % 128, 1 - c)) * (turn_a(3, n * (2 * J + 1) // 128, 1) + turn_b(3, n * (2 * J + 1) // 128, 1) + turn_m(3, n * (2 * J + 1) // 128, 1)), min(max(grid(J) - loss(n), 32800) - span(), first())) if n < highModes(J) else 0
    @table(2 * pairs(J), 2)
    def giant_b(n: Nat, c: Nat) -> Real:
        return snap((turn_a(2, n * (2 * J + 1) % 128, c) + turn_b(2, n * (2 * J + 1) % 128, c) + turn_m(2, n * (2 * J + 1) % 128, c)) * (turn_a(3, n * (2 * J + 1) // 128, 0) + turn_b(3, n * (2 * J + 1) // 128, 0) + turn_m(3, n * (2 * J + 1) // 128, 0)) + sign(c) * (turn_a(2, n * (2 * J + 1) % 128, 1 - c) + turn_b(2, n * (2 * J + 1) % 128, 1 - c) + turn_m(2, n * (2 * J + 1) % 128, 1 - c)) * (turn_a(3, n * (2 * J + 1) // 128, 1) + turn_b(3, n * (2 * J + 1) // 128, 1) + turn_m(3, n * (2 * J + 1) // 128, 1)) - giant_a(n, c), max(grid(J) - loss(n), 32800) - span()) if n < highModes(J) else 0
    @table(2 * pairs(J), 2)
    def giant_m(n: Nat, c: Nat) -> Real:
        return cut(times2(turn_a(2, n * (2 * J + 1) % 128, c), turn_b(2, n * (2 * J + 1) % 128, c), turn_m(2, n * (2 * J + 1) % 128, c), turn_a(3, n * (2 * J + 1) // 128, 0), turn_b(3, n * (2 * J + 1) // 128, 0), turn_m(3, n * (2 * J + 1) // 128, 0), turn_a(2, n * (2 * J + 1) % 128, 1 - c), turn_b(2, n * (2 * J + 1) % 128, 1 - c), turn_m(2, n * (2 * J + 1) % 128, 1 - c), sign(c), turn_a(3, n * (2 * J + 1) // 128, 1), turn_b(3, n * (2 * J + 1) // 128, 1), turn_m(3, n * (2 * J + 1) // 128, 1), (giant_a(n, c) + giant_b(n, c))), max(grid(J) - loss(n), 32800))
    @table(3, 2, 2, 2 * pairs(J))
    def leftHigh(f: Nat, u: Nat, c: Nat, n: Nat) -> Real:
        return rounded((fourier_a(n, f, u) + fourier_b(n, f, u)) * (giant_a(n, (u + c) % 2) + giant_b(n, (u + c) % 2)), grid(J) - span(), top() + grid(J) - 2 * (span() + loss(n) + 32768)) if n < highModes(J) else 0
    @table(2 * pairs(J))
    def balance(n: Nat) -> Real:
        return ulp(32768 - max(loss(n - n % 2), grid(J) - span() - 32768) // 2)
    @table(2 * pairs(J))
    def inverse(n: Nat) -> Real:
        return 1 / balance(n)
    @table(3, 2, 2, 2 * pairs(J))
    def left(f: Nat, u: Nat, c: Nat, n: Nat) -> Real:
        return balance(n) * cut(times(fourier_a(n, f, u), fourier_b(n, f, u), cut(fourier_m(n, f, u), grid(J)), giant_a(n, (u + c) % 2), giant_b(n, (u + c) % 2), giant_m(n, (u + c) % 2), leftHigh(f, u, c, n)), grid(J))
    @table(64, 2, 2 * pairs(J))
    def right(i: Nat, c: Nat, n: Nat) -> Real:
        return inverse(n) * cut((baby_a(i, c, n) + baby_b(i, c, n) + baby_m(i, c, n)), max(grid(J) - loss(n - n % 2), 32800))
    @table(64, 2, highModes(J))
    def rightLow(i: Nat, c: Nat, n: Nat) -> Real:
        return cut(baby_m(i, c, n), grid(J) - loss(n))
    # Winograd's inner product needs half the multiplications.
    @table(3, 2, 2)
    def leftPairs(f: Nat, u: Nat, c: Nat) -> Real:
        return sum(left(f, u, c, 2 * r) * left(f, u, c, 2 * r + 1) for r in range(pairs(J)))
    @table(64, 2)
    def rightPairs(i: Nat, c: Nat) -> Real:
        return sum(right(i, c, 2 * r) * right(i, c, 2 * r + 1) for r in range(pairs(J)))
    @table(64, 2, 3, 2)
    def dot_a(i: Nat, c: Nat, f: Nat, u: Nat) -> Real:
        return sum(leftHigh(f, u, c, n) * baby_a(i, c, n) for n in range(highModes(J)))
    @table(64, 2, 3, 2)
    def dot_b(i: Nat, c: Nat, f: Nat, u: Nat) -> Real:
        return sum(leftHigh(f, u, c, n) * baby_b(i, c, n) for n in range(highModes(J)))
    @table(64, 2, 3, 2)
    def dot_m(i: Nat, c: Nat, f: Nat, u: Nat) -> Real:
        return sum(leftHigh(f, u, c, n) * rightLow(i, c, n) for n in range(highModes(J))) + (sum((left(f, u, c, 2 * r) + right(i, c, 2 * r + 1)) * (left(f, u, c, 2 * r + 1) + right(i, c, 2 * r)) for r in range(pairs(J))) - leftPairs(f, u, c) - rightPairs(i, c))
    def site_a(t: Nat, f: Nat) -> Real:
        i = 63 - t // 2 if t < 128 else t // 2 - 64
        return dot_a(i, 0, f, 0) - sign(t // 128) * dot_a(i, 1, f, 0) - sign(t % 2) * (dot_a(i, 0, f, 1) + sign(t // 128) * dot_a(i, 1, f, 1))
    def site_b(t: Nat, f: Nat) -> Real:
        i = 63 - t // 2 if t < 128 else t // 2 - 64
        return dot_b(i, 0, f, 0) - sign(t // 128) * dot_b(i, 1, f, 0) - sign(t % 2) * (dot_b(i, 0, f, 1) + sign(t // 128) * dot_b(i, 1, f, 1))
    def site_m(t: Nat, f: Nat) -> Real:
        i = 63 - t // 2 if t < 128 else t // 2 - 64
        return dot_m(i, 0, f, 0) - sign(t // 128) * dot_m(i, 1, f, 0) - sign(t % 2) * (dot_m(i, 0, f, 1) + sign(t // 128) * dot_m(i, 1, f, 1))
    @table(256, 3)
    def entry_a(t: Nat, f: Nat) -> Real:
        return snap((site_a(t, f) + site_b(t, f) + site_m(t, f)), min(grid(J) - span(), first()))
    @table(256, 3)
    def entry_b(t: Nat, f: Nat) -> Real:
        return snap((site_a(t, f) + site_b(t, f) + site_m(t, f)) - entry_a(t, f), grid(J) - span())
    @table(256, 3)
    def entry_m(t: Nat, f: Nat) -> Real:
        return cut(site_a(t, f) - (entry_a(t, f) + entry_b(t, f)) + site_b(t, f) + site_m(t, f), grid(J))
    @table(257)
    def guess(t: Nat) -> Real:
        return slope(256 * J + t)
    @table(256)
    def inward_a(t: Nat) -> Real:
        return snap((entry_a(t, 2 - 2 * (t % 2)) + entry_b(t, 2 - 2 * (t % 2)) + entry_m(t, 2 - 2 * (t % 2))) - (entry_a(t, 1) + entry_b(t, 1) + entry_m(t, 1)) * guess(t + 1), min(grid(J) - span(), first()))
    @table(256)
    def inward_b(t: Nat) -> Real:
        return snap((entry_a(t, 2 - 2 * (t % 2)) + entry_b(t, 2 - 2 * (t % 2)) + entry_m(t, 2 - 2 * (t % 2))) - (entry_a(t, 1) + entry_b(t, 1) + entry_m(t, 1)) * guess(t + 1) - inward_a(t), grid(J) - span())
    @table(256)
    def inward_m(t: Nat) -> Real:
        return entry_m(t, 2 - 2 * (t % 2)) - times(guess(t + 1), 0, 0, entry_a(t, 1), entry_b(t, 1), entry_m(t, 1), (entry_a(t, 2 - 2 * (t % 2)) + entry_b(t, 2 - 2 * (t % 2))) - (inward_a(t) + inward_b(t)))
    @table(256)
    def outward_a(t: Nat) -> Real:
        return snap((entry_a(t, 2 * (t % 2)) + entry_b(t, 2 * (t % 2)) + entry_m(t, 2 * (t % 2))) + (entry_a(t, 1) + entry_b(t, 1) + entry_m(t, 1)) * guess(t), min(grid(J) - span(), first()))
    @table(256)
    def outward_b(t: Nat) -> Real:
        return snap((entry_a(t, 2 * (t % 2)) + entry_b(t, 2 * (t % 2)) + entry_m(t, 2 * (t % 2))) + (entry_a(t, 1) + entry_b(t, 1) + entry_m(t, 1)) * guess(t) - outward_a(t), grid(J) - span())
    @table(256)
    def outward_m(t: Nat) -> Real:
        return entry_m(t, 2 * (t % 2)) + times(guess(t), 0, 0, entry_a(t, 1), entry_b(t, 1), entry_m(t, 1), (outward_a(t) + outward_b(t)) - (entry_a(t, 2 * (t % 2)) + entry_b(t, 2 * (t % 2))))
    @table(256)
    def miss(t: Nat) -> Real:
        return -times(inward_a(t), inward_b(t), inward_m(t), outward_a(t), outward_b(t), outward_m(t), 1)
    def run0(t: Nat, l: Real) -> Real:
        return riccati(256 * J + t, grid(J), ulp(slack(J)), guess(t), guess(t + 1), (entry_a(t, 1) + entry_b(t, 1) + entry_m(t, 1)), (inward_a(t) + inward_b(t) + inward_m(t)), (outward_a(t) + outward_b(t) + outward_m(t)), miss(t), l)
    def run1(t: Nat, l: Real) -> Real:
        return run0(t, run0(t + 1, l))
    def run2(t: Nat, l: Real) -> Real:
        return run1(t, run1(t + 2, l))
    def run3(t: Nat, l: Real) -> Real:
        return run2(t, run2(t + 4, l))
    def run4(t: Nat, l: Real) -> Real:
        return run3(t, run3(t + 8, l))
    def run5(t: Nat, l: Real) -> Real:
        return run4(t, run4(t + 16, l))
    def run6(t: Nat, l: Real) -> Real:
        return run5(t, run5(t + 32, l))
    def run7(t: Nat, l: Real) -> Real:
        return run6(t, run6(t + 64, l))
    def run8(t: Nat, l: Real) -> Real:
        return run7(t, run7(t + 128, l))
    return run8(0, last)

assert all(highModes(J) <= 2 * pairs(J) and 2 * pairs(J) <= columns() and cellError + sum(amplitude(2 * pairs(J) + n) for n in range(columns() - 2 * pairs(J))) <= ulp(slack(J)) for J in range(blocks()))
@table(blocks() + 1)
def chain(k: Nat) -> Real:
    return 0 if k == 0 else block(blocks() - k, chain(k - 1))

# A solution has at most one zero in half a cell, and this one is flat at the origin and tiny at the far end.
assert 0 <= energy and energy <= depth and (energy < 4 or energy * energy < 3.6 * (ka / kq))
assert abs(chain(blocks())) <= 1 and error <= 1 and show(16 * depth * (abs(slope(0) + chain(blocks())) + bar(0) + (depth + abs(slope(256 * blocks()))) * prod(decay(i) for i in range(256 * blocks()))) / error) <= 1
assert 0 <= bar(256 * blocks()) and 1 <= blocks()
assert rows() % 16 == 0
```

The certificate's arrays, by value or by size: precision = 16384; span = 16318; first = 39689; top = 58478; terms = 3145; turns = 1270; exactTurns = [14, 128, 531, 181]; rows = 6048; columns = 1270; highRows = 2278; width: 12112; highWidth: 4556; level: 1515 × 1272; radix = 2097152; exactLevels = 382; denominator = 1; loss: 1270; blocks = 426; pairs: 426; highModes: 426; grid: 426; slack: 426; piWord: 403; words: 427; offset: 427; slopeWord: 1571073; decay: 109056; barFraction: 109057; barGrid: 109057.

The calls to `show` printed:

```text
[4.618554418897101722395551e-7726 +/- 1.86e-7725]
[0.2305563092304510064423084 +/- 4.43e-3]
```

## Proof

Comments that start with `-->` or `/->` are Lean's own output: what is new in the first goal and its hypotheses before the next tactic, apart from very long entries. In them, … is a subterm that hasn't changed since that goal or hypothesis was last shown.

```lean
/-! ## Solutions of `u'' = q u` -/

noncomputable section
namespace Lattice1D
open Real Set

/-- `u` solves `u'' = q u` on the whole line, and `u'` is its derivative. -/
structure Sol (q u u' : ℝ → ℝ) : Prop where
  d : ∀ x, HasDerivAt u (u' x) x
  d' : ∀ x, HasDerivAt u' (q x * u x) x

variable {q p u u' v v' : ℝ → ℝ} {K : ℝ}

lemma Sol.c (h : Sol q u u') : Continuous u :=
  continuous_iff_continuousAt.2 fun x => (h.d x).continuousAt

lemma Sol.c' (h : Sol q u u') : Continuous u' :=
  continuous_iff_continuousAt.2 fun x => (h.d' x).continuousAt

lemma Sol.move (h : Sol q u u') (a s : ℝ) (hs : s * s = 1) (hp : ∀ x, p x = q (a + s * x)) :
    Sol p (fun x => u (a + s * x)) (fun x => s * u' (a + s * x)) := by
  have l (x : ℝ) : HasDerivAt (fun x => a + s * x) s x := by
    simpa using ((hasDerivAt_id x).const_mul s).const_add a
  refine ⟨fun x => ((h.d _).comp x (l x)).congr_deriv (by ring), fun x => ?_⟩
  --> x : ℝ  ⊢ HasDerivAt (fun x => s * u' (a + s * x)) (p x * u (a + s * x)) x
  refine (((h.d' _).comp x (l x)).const_mul s).congr_deriv ?_
  --> ⊢ s * (q (a + s * x) * u (a + s * x) * s) = p x * u (a + s * x)
  rw [hp]; /-> ⊢ s * (q (a + s * x) * u (a + s * x) * s) = q (a + s * x) * u (a + s * x) -/ linear_combination q (a + s * x) * u (a + s * x) * hs

lemma Sol.scale (h : Sol q u u') (c : ℝ) : Sol q (fun x => c * u x) (fun x => c * u' x) :=
  ⟨fun x => (h.d x).const_mul c, fun x => ((h.d' x).const_mul c).congr_deriv (by ring)⟩

lemma Sol.wronskian (h : Sol q u u') (k : Sol p v v') (x : ℝ) :
    HasDerivAt (fun x => u' x * v x - u x * v' x) ((q x - p x) * (u x * v x)) x :=
  (((h.d' x).mul (k.d x)).sub ((h.d x).mul (k.d' x))).congr_deriv (by ring)

/-- The mean value inequality. -/
lemma grow {f f' : ℝ → ℝ} (h : ∀ x, HasDerivAt f (f' x) x) {a b : ℝ} (c : ℝ) (hab : a ≤ b)
    (hc : ∀ x, a < x → x < b → c ≤ f' x) : f a + c * (b - a) ≤ f b := by
  rcases hab.eq_or_lt with rfl | hab
  --> hab : a ≤ a;  hc : ∀ (x : ℝ), a < x → x < a → c ≤ f' x  ⊢ f a + c * (a - a) ≤ f a
  · simp
  --> hab : a < b
  obtain ⟨x, hx, e⟩ := exists_hasDerivAt_eq_slope f f' hab
    (fun x _ => (h x).continuousAt.continuousWithinAt) fun x _ => h x
  --> x : ℝ;  hx : x ∈ Ioo a b;  e : f' x = (f b - f a) / (b - a)
  have := hc x hx.1 hx.2
  --> this : c ≤ f' x
  rw [e, le_div_iff₀ (by linarith)] at this
  --> this : c * (b - a) ≤ f b - f a
  linarith

lemma Sol.wronskian_const (h : Sol q u u') (k : Sol q v v') (x y : ℝ) :
    u' x * v x - u x * v' x = u' y * v y - u y * v' y :=
  is_const_of_deriv_eq_zero (fun x => (h.wronskian k x).differentiableAt)
    (fun x => by simp [(h.wronskian k x).deriv]) x y

/-- Picard's iterates. -/
def picard (q : ℝ → ℝ) (z : ℝ × ℝ) : ℕ → ℝ → ℝ × ℝ
  | 0, _ => z
  | n + 1, x => ∫ t in (0 : ℝ)..x, ((picard q z n t).2, q t * (picard q z n t).1)

lemma field_le {c : ℝ} (hK : 1 ≤ K) (hc : |c| ≤ K) (z : ℝ × ℝ) : ‖(z.2, c * z.1)‖ ≤ K * ‖z‖ := by
  refine norm_prod_le_iff.2 ⟨(norm_snd_le z).trans (le_mul_of_one_le_left (norm_nonneg _) hK), ?_⟩
  --> ⊢ ‖(z.2, c * z.1).2‖ ≤ K * ‖z‖
  rw [norm_mul]
  --> ⊢ ‖c‖ * ‖z.1‖ ≤ K * ‖z‖
  exact mul_le_mul hc (norm_fst_le z) (norm_nonneg _) (by linarith)

lemma exists_sol_zero (hq : Continuous q) (hK : 1 ≤ K) (hb : ∀ x, |q x| ≤ K) (z : ℝ × ℝ) :
    ∃ u u', Sol q u u' ∧ u 0 = z.1 ∧ u' 0 = z.2 := by
  have K0 : 0 < K := by linarith
  have step (n) (h : Continuous (picard q z n)) (x) : HasDerivAt (picard q z (n + 1))
      ((picard q z n x).2, q x * (picard q z n x).1) x :=
    ((h.snd.prodMk (hq.mul h.fst)).integral_hasStrictDerivAt 0 x).hasDerivAt
  have cont (n) : Continuous (picard q z n) := by
    induction n with
    --> ⊢ Continuous (picard q z 0)
    | zero => exact continuous_const
    --> ih : Continuous (picard q z n)  ⊢ Continuous (picard q z (n + 1))
    | succ n ih => exact continuous_iff_continuousAt.2 fun x => (step n ih x).continuousAt
  have bound (n) : ∀ x, ‖picard q z n x‖ ≤ ‖z‖ * K ^ n / n.factorial * |x| ^ n := by
    induction n with
    --> ⊢ ∀ (x : ℝ), ‖picard q z 0 x‖ ≤ ‖z‖ * K ^ 0 / ↑(Nat.factorial 0) * |x| ^ 0
    | zero => simp [picard]
    | succ n ih =>
      --> ih : ∀ (x : ℝ), ‖picard q z n x‖ ≤ ‖z‖ * K ^ n / ↑n.factorial * |x| ^ n
      --> ⊢ ∀ (x : ℝ), ‖picard q z (n + 1) x‖ ≤ ‖z‖ * K ^ (n + 1) / ↑(n + 1).factorial * |x| ^ (n + 1)
      intro x
      --> x : ℝ
      rw [picard, intervalIntegral.norm_intervalIntegral_eq]
      --> ⊢ ‖∫ (x : ℝ) in uIoc 0 x, ((picard q z n x).2, q x * (picard q z n x).1) ∂volume‖ ≤ …
      refine (norm_integral_le_of_norm_le (g := fun t => K * (‖z‖ * K ^ n / n.factorial * |t - 0| ^ n))
        (Continuous.integrableOn_uIoc (by fun_prop)) (.of_forall fun t => ?_)).trans ?_
      --> t : ℝ
      --> ⊢ ‖((picard q z n t).2, q t * (picard q z n t).1)‖ ≤ K * (‖z‖ * K ^ n / ↑n.factorial * |t - 0| ^ n)
      · exact (field_le hK (hb t) _).trans (by rw [sub_zero]; gcongr; /-> ⊢ ‖picard q z n t‖ ≤ ‖z‖ * K ^ n / ↑n.factorial * |t| ^ n -/ exact ih t)
      --> ⊢ ∫ (x : ℝ) in uIoc 0 x, K * (‖z‖ * K ^ n / ↑n.factorial * |x - 0| ^ n) ∂volume ≤ …
      · rw [integral_const_mul, integral_const_mul, integral_pow_abs_sub_uIoc, Nat.factorial_succ, sub_zero]
        --> ⊢ K * (‖z‖ * K ^ n / ↑n.factorial * (|x| ^ (n + 1) / (↑n + 1))) ≤ ‖z‖ * K ^ (n + 1) / ↑((n + 1) * n.factorial) * |x| ^ (n + 1)
        apply le_of_eq; push_cast; field_simp; /-> ⊢ K * ‖z‖ * K ^ n * |x| ^ (n + 1) = ‖z‖ * |x| ^ (n + 1) * K ^ (n + 1) -/ ring
  have maj (R : ℝ) : Summable fun n : ℕ => ‖z‖ * K ^ n / n.factorial * R ^ n :=
    ((summable_pow_div_factorial (K * R)).mul_left ‖z‖).congr fun n => by ring
  have sum (x) : Summable fun n => picard q z n x := .of_norm_bounded (maj |x|) fun n => bound n x
  let F x := ∑' n, picard q z n x
  have split : F = fun x => z + ∑' n, picard q z (n + 1) x := funext fun x => (sum x).tsum_eq_zero_add
  have D (x) : HasDerivAt F ((F x).2, q x * (F x).1) x := by
    have mem : x ∈ Metric.ball 0 (|x| + 1) := by simp
    have := hasDerivAt_tsum_of_isPreconnected ((maj (|x| + 1)).mul_left K) Metric.isOpen_ball
      (convex_ball 0 (|x| + 1)).isPreconnected (fun n y _ => step n (cont n) y)
      (fun n y hy => (field_le hK (hb y) _).trans (by
        --> n : ℕ;  y : ℝ;  hy : y ∈ Metric.ball 0 (|x| + 1)
        --> ⊢ K * ‖picard q z n y‖ ≤ K * (‖z‖ * K ^ n / ↑n.factorial * (|x| + 1) ^ n)
        have : |y| < |x| + 1 := by simpa using hy
        gcongr; refine (bound n y).trans ?_; gcongr)) mem ((summable_nat_add_iff 1).2 (sum x)) mem
    --> this : HasDerivAt (fun z_1 => ∑' (n : ℕ), picard q z (n + 1) z_1) (∑' (n : ℕ), ((picard q z n x).2, q x * (picard q z n x).1)) x
    have s := (sum x).hasSum
    --> s : HasSum (fun n => picard q z n x) (∑' (b : ℕ), picard q z b x)
    have e := ((s.mapL (.snd ℝ ℝ ℝ)).prodMk ((s.mapL (.fst ℝ ℝ ℝ)).mul_left (q x))).tsum_eq
    --> e : ∑' (b : ℕ), ((ContinuousLinearMap.snd ℝ ℝ ℝ) (picard q z b x), q x * (ContinuousLinearMap.fst ℝ ℝ ℝ) (picard q z b x)) = ((ContinuousLinearMap.snd ℝ ℝ ℝ) (∑' (b : ℕ), picard q z b x), q x * (ContinuousLinearMap.fst ℝ ℝ ℝ) (∑' (b : ℕ), picard q z b x))
    nth_rw 1 [split]
    --> ⊢ HasDerivAt (fun x => z + ∑' (n : ℕ), picard q z (n + 1) x) ((F x).2, q x * (F x).1) x
    exact (this.const_add z).congr_deriv e
  refine ⟨fun x => (F x).1, fun x => (F x).2, ⟨fun x => ?_, fun x => ?_⟩, ?_, ?_⟩
  --> x : ℝ  ⊢ HasDerivAt (fun x => (F x).1) (F x).2 x
  · exact (ContinuousLinearMap.fst ℝ ℝ ℝ).hasFDerivAt.comp_hasDerivAt x (D x)
  --> x : ℝ  ⊢ HasDerivAt (fun x => (F x).2) (q x * (F x).1) x
  · exact (ContinuousLinearMap.snd ℝ ℝ ℝ).hasFDerivAt.comp_hasDerivAt x (D x)
  --> ⊢ (fun x => (F x).1) 0 = z.1
  all_goals simp [split, picard]

lemma exists_sol (hq : Continuous q) (hK : 1 ≤ K) (hb : ∀ x, |q x| ≤ K) (a y y' : ℝ) :
    ∃ u u', Sol q u u' ∧ u a = y ∧ u' a = y' := by
  obtain ⟨u, u', h, h0, h1⟩ := exists_sol_zero (q := fun x => q (a + x)) (by fun_prop) hK (fun x => hb _) (y, y')
  --> u u' : ℝ → ℝ;  h : Sol (fun x => q (a + x)) u u';  h0 : u 0 = (y, y').1;  h1 : u' 0 = (y, y').2
  exact ⟨_, _, h.move (-a) 1 (by simp) (by simp), by simpa, by simpa⟩

lemma Sol.smooth (h : Sol q u u') (hq : ContDiff ℝ (⊤ : ℕ∞) q) : ContDiff ℝ (⊤ : ℕ∞) u := by
  have (n : ℕ) : ContDiff ℝ n u ∧ ContDiff ℝ n u' := by
    induction n with
    --> ⊢ ContDiff ℝ (↑0) u ∧ ContDiff ℝ (↑0) u'
    | zero => exact ⟨contDiff_zero.2 h.c, contDiff_zero.2 h.c'⟩
    | succ n ih =>
      --> ih : ContDiff ℝ (↑n) u ∧ ContDiff ℝ (↑n) u'  ⊢ ContDiff ℝ (↑(n + 1)) u ∧ ContDiff ℝ (↑(n + 1)) u'
      push_cast
      --> ⊢ ContDiff ℝ (↑n + 1) u ∧ ContDiff ℝ (↑n + 1) u'
      rw [contDiff_succ_iff_deriv, contDiff_succ_iff_deriv, funext fun x => (h.d x).deriv,
        funext fun x => (h.d' x).deriv]
      --> ⊢ (Differentiable ℝ u ∧ (↑n = ⊤ → AnalyticOn ℝ u univ) ∧ ContDiff ℝ (↑n) u') ∧ Differentiable ℝ u' ∧ (↑n = ⊤ → AnalyticOn ℝ u' univ) ∧ ContDiff ℝ ↑n fun x => q x * u x
      exact ⟨⟨fun x => (h.d x).differentiableAt, by simp, ih.2⟩, fun x => (h.d' x).differentiableAt,
        by simp, (contDiff_infty.1 hq n).mul ih.1⟩
  exact contDiff_infty.2 fun n => (this n).1

/-- Gronwall's lemma: an approximate solution stays near the true one. -/
lemma Sol.near (h : Sol q u u') (hK : 1 ≤ K) (hb : ∀ x, |q x| ≤ K) {v'' : ℝ → ℝ} {b ε : ℝ} (b0 : 0 ≤ b)
    (d : ∀ x, HasDerivAt v (v' x) x) (d' : ∀ x, HasDerivAt v' (v'' x) x) (h0 : v 0 = u 0) (h1 : v' 0 = u' 0)
    (res : ∀ x ∈ Icc 0 b, |v'' x - q x * v x| ≤ ε) :
    |v b - u b| ≤ ε * exp (K * b) ∧ |v' b - u' b| ≤ ε * exp (K * b) := by
  have e0 : 0 ≤ ε := (abs_nonneg _).trans (res 0 ⟨le_rfl, b0⟩)
  have D (x) := ((d x).fun_sub (h.d x)).prodMk ((d' x).fun_sub (h.d' x))
  --> D : ∀ (x : ℝ), HasDerivAt (fun x => (v x - u x, v' x - u' x)) (v' x - u' x, v'' x - q x * u x) x
  have := norm_le_gronwallBound_of_norm_deriv_right_le (δ := 0) (K := K) (ε := ε) (a := 0) (b := b)
    (fun x _ => (D x).continuousAt.continuousWithinAt) (fun x _ => (D x).hasDerivWithinAt)
    (by simp [h0, h1]) (fun x hx => by
      --> x : ℝ;  hx : x ∈ Ico 0 b  ⊢ ‖(v' x - u' x, v'' x - q x * u x)‖ ≤ K * ‖(v x - u x, v' x - u' x)‖ + ε
      have e : (v' x - u' x, v'' x - q x * u x) = (v' x - u' x, q x * (v x - u x)) + (0, v'' x - q x * v x) := by
        simp; /-> ⊢ v'' x - q x * u x = q x * (v x - u x) + (v'' x - q x * v x) -/ ring
      rw [e]
      --> ⊢ ‖(v' x - u' x, q x * (v x - u x)) + (0, v'' x - q x * v x)‖ ≤ K * ‖(v x - u x, v' x - u' x)‖ + ε
      exact norm_add_le_of_le (field_le hK (hb x) (v x - u x, v' x - u' x)) (by simpa using res x ⟨hx.1, hx.2.le⟩))
    b ⟨b0, le_rfl⟩
  --> this : ‖(v b - u b, v' b - u' b)‖ ≤ gronwallBound 0 K ε (b - 0)
  rw [gronwallBound_of_K_ne_0 (by linarith)] at this
  --> this : ‖(v b - u b, v' b - u' b)‖ ≤ (fun x => 0 * rexp (K * x) + ε / K * (rexp (K * x) - 1)) (b - 0)
  refine norm_prod_le_iff.1 (this.trans ?_)
  --> ⊢ (fun x => 0 * rexp (K * x) + ε / K * (rexp (K * x) - 1)) (b - 0) ≤ ε * rexp (K * b)
  simp only [zero_mul, zero_add, sub_zero]
  --> ⊢ ε / K * (rexp (K * b) - 1) ≤ ε * rexp (K * b)
  have : 1 ≤ exp (K * b) := one_le_exp (by positivity)
  exact mul_le_mul (div_le_self e0 hK) (by linarith) (by linarith) e0

lemma Sol.harnack_aux (h : Sol q u u') (hK : 1 ≤ K) (hb : ∀ x, |q x| ≤ K) (pos : ∀ x, 0 ≤ u x) (a : ℝ) :
    0 ≤ u' a + K * u a := by
  by_contra! neg
  --> neg : u' a + K * u a < 0  ⊢ False
  have K0 : 0 < K := by linarith
  have D (x) := (((hasDerivAt_id' x).const_sub a).const_mul K).exp.fun_mul ((h.d' x).fun_add ((h.d x).const_mul K)).fun_neg
  --> D : ∀ (x : ℝ), HasDerivAt (fun i => rexp (K * (a - i)) * -(u' i + K * u i)) (rexp (K * (a - x)) * (K * -1) * -(u' x + K * u x) + rexp (K * (a - x)) * -(q x * u x + K * u' x)) x
  have key (x) (hx : a ≤ x) : -(u' a + K * u a) ≤ -u' x := by
    have := grow D 0 hx fun y _ _ => by
      --> y : ℝ;  x✝¹ : a < y;  x✝ : y < x
      --> ⊢ 0 ≤ rexp (K * (a - y)) * (K * -1) * -(u' y + K * u y) + rexp (K * (a - y)) * -(q y * u y + K * u' y)
      have : 0 ≤ K * K - q y := by nlinarith [le_abs_self (q y), hb y]
      nlinarith [mul_nonneg (mul_nonneg this (pos y)) (exp_pos (K * (a - y))).le]
    --> this : rexp (K * (a - a)) * -(u' a + K * u a) + 0 * (x - a) ≤ rexp (K * (a - x)) * -(u' x + K * u x)
    simp only [sub_self, mul_zero, exp_zero, zero_mul] at this
    --> this : 1 * -(u' a + K * u a) + 0 ≤ rexp (K * (a - x)) * -(u' x + K * u x)
    have e1 : exp (K * (a - x)) ≤ 1 := exp_le_one_iff.2 (by nlinarith)
    have : 0 < -(u' x + K * u x) := pos_of_mul_pos_right (by linarith) (exp_pos (K * (a - x))).le
    nlinarith [mul_nonneg K0.le (pos x)]
  set c := -(u' a + K * u a)
  have c0 : 0 < c := by linarith
  have := grow (fun x => (h.d x).fun_neg) (a := a) (b := a + (u a + 1) / c) c
    (le_add_of_nonneg_right (by have := pos a; positivity)) fun x hx _ => key x hx.le
  --> this : -u a + c * (a + (u a + 1) / c - a) ≤ -u (a + (u a + 1) / c)
  rw [add_sub_cancel_left, mul_div_cancel₀ _ c0.ne'] at this
  --> this : -u a + (u a + 1) ≤ -u (a + (u a + 1) / c)
  linarith [pos (a + (u a + 1) / c)]

/-- Harnack's inequality. -/
lemma Sol.harnack (h : Sol q u u') (hK : 1 ≤ K) (hb : ∀ x, |q x| ≤ K) (pos : ∀ x, 0 ≤ u x) (a : ℝ) :
    |u' a| ≤ K * u a := by
  have := (h.move a (-1) (by simp) fun _ => rfl).harnack_aux hK (fun _ => hb _) (fun _ => pos _) 0
  --> this : 0 ≤ -1 * u' (a + -1 * 0) + K * u (a + -1 * 0)
  simp only [mul_zero, add_zero] at this
  --> this : 0 ≤ -1 * u' a + K * u a
  exact abs_le.2 ⟨by linarith [h.harnack_aux hK hb pos a], by linarith⟩

/-- The first zero of a function that starts positive. -/
lemma first_zero (h : Continuous u) {a b : ℝ} (hab : a ≤ b) (ha : 0 < u a) (hb : u b ≤ 0) :
    ∃ c, a < c ∧ c ≤ b ∧ u c = 0 ∧ ∀ x, a ≤ x → x < c → 0 < u x := by
  obtain ⟨z, hz, z0⟩ := intermediate_value_Icc' hab h.continuousOn ⟨hb, ha.le⟩
  --> z : ℝ;  hz : z ∈ Icc a b;  z0 : u z = 0
  obtain ⟨c, ⟨hc, c0⟩, least⟩ := ((isCompact_Icc (a := a) (b := b)).inter_right
    (isClosed_eq h continuous_const)).exists_isLeast ⟨z, hz, z0⟩
  --> c : ℝ;  least : c ∈ lowerBounds (Icc a b ∩ {y | u y = 0});  hc : c ∈ Icc a b;  c0 : c ∈ {y | u y = 0}
  refine ⟨c, hc.1.lt_of_ne (by rintro rfl; exact ha.ne' c0), hc.2, c0, fun x ax xc => ?_⟩
  --> x : ℝ;  ax : a ≤ x;  xc : x < c
  by_contra! neg
  --> neg : u x ≤ 0  ⊢ False
  obtain ⟨y, hy, y0⟩ := intermediate_value_Icc' ax h.continuousOn ⟨neg, ha.le⟩
  --> y : ℝ;  hy : y ∈ Icc a x;  y0 : u y = 0
  linarith [least ⟨⟨hy.1, by linarith [hy.2, hc.2]⟩, y0⟩, hy.2]

lemma Sol.first_zero (h : Sol q u u') {a b : ℝ} (hab : a ≤ b) (ha : 0 < u a) (hb : u b ≤ 0) :
    ∃ c, a < c ∧ c ≤ b ∧ u c = 0 ∧ u' c ≤ 0 ∧ ∀ x, a ≤ x → x < c → 0 < u x := by
  obtain ⟨c, ac, cb, c0, pos⟩ := Lattice1D.first_zero h.c hab ha hb
  --> c : ℝ;  ac : a < c;  cb : c ≤ b;  c0 : u c = 0;  pos : ∀ (x : ℝ), a ≤ x → x < c → 0 < u x
  refine ⟨c, ac, cb, c0, le_of_tendsto (hasDerivAt_iff_tendsto_slope_left_right.1 (h.d c)).1 ?_, pos⟩
  --> ⊢ ∀ᶠ (c_1 : ℝ) in nhdsWithin c (Iio c), slope u c c_1 ≤ 0
  filter_upwards [Ioo_mem_nhdsLT ac] with x hx
  --> x : ℝ;  hx : x ∈ Ioo a c  ⊢ slope u c x ≤ 0
  rw [slope_def_field, c0, sub_zero]
  --> ⊢ u x / (x - c) ≤ 0
  exact div_nonpos_of_nonneg_of_nonpos (pos x hx.1.le hx.2).le (by linarith [hx.2])

/-- Sturm's comparison theorem. -/
lemma Sol.sturm (h : Sol q u u') (k : Sol p v v') {a b : ℝ} (hv : ∀ x ∈ Icc a b, 0 ≤ v x)
    (hpq : ∀ x ∈ Ioo a b, 0 < v x ∧ p x < q x) (ha : 0 ≤ u a) (hb : 0 ≤ u b) : ∀ x ∈ Icc a b, 0 ≤ u x := by
  intro x hx
  --> x : ℝ;  hx : x ∈ Icc a b
  by_contra! neg
  --> neg : u x < 0  ⊢ False
  obtain ⟨r, xr, rb, r0, r1, rp⟩ := (h.scale (-1)).first_zero hx.2 (by linarith) (by linarith)
  --> r : ℝ;  xr : x < r;  rb : r ≤ b;  r0 : -1 * u r = 0;  r1 : -1 * u' r ≤ 0
  --> rp : ∀ (x_1 : ℝ), x ≤ x_1 → x_1 < r → 0 < -1 * u x_1
  obtain ⟨l, xl, lb, l0, l1, lp⟩ := ((h.scale (-1)).move 0 (-1) (by simp) fun _ => rfl).first_zero
    (neg_le_neg hx.1) (by simpa) (by simpa)
  --> l : ℝ;  xl : -x < l;  lb : l ≤ -a;  l0 : -1 * u (0 + -1 * l) = 0
  --> l1 : -1 * (-1 * u' (0 + -1 * l)) ≤ 0
  --> lp : ∀ (x_1 : ℝ), -x ≤ x_1 → x_1 < l → 0 < -1 * u (0 + -1 * x_1)
  simp only [neg_mul, one_mul, zero_add, neg_neg, neg_eq_zero] at *
  --> r0 : u r = 0;  r1 : -u' r ≤ 0;  rp : ∀ (x_1 : ℝ), x ≤ x_1 → x_1 < r → 0 < -u x_1;  l0 : u (-l) = 0
  --> l1 : u' (-l) ≤ 0;  lp : ∀ (x_1 : ℝ), -x ≤ x_1 → x_1 < l → 0 < -u (-x_1)
  obtain ⟨y, hy, e⟩ := exists_hasDerivAt_eq_slope _ _ (by linarith : -l < r)
    (fun x _ => (h.wronskian k x).continuousAt.continuousWithinAt) fun x _ => h.wronskian k x
  --> y : ℝ;  hy : y ∈ Ioo (-l) r
  --> e : (q y - p y) * (u y * v y) = (u' r * v r - u r * v' r - (u' (-l) * v (-l) - u (-l) * v' (-l))) / (r - -l)
  have uy : u y < 0 := by
    rcases le_total x y with c | c
    --> c : x ≤ y
    · linarith [rp y c hy.2]
    --> c : y ≤ x
    · simpa using lp (-y) (by linarith) (by linarith [hy.1])
  obtain ⟨vy, pq⟩ := hpq y ⟨by linarith [hy.1], by linarith [hy.2]⟩
  --> vy : 0 < v y;  pq : p y < q y
  have := mul_neg_of_pos_of_neg (sub_pos.2 pq) (mul_neg_of_neg_of_pos uy vy)
  --> this : (q y - p y) * (u y * v y) < 0
  rw [e, r0, l0, div_lt_iff₀ (by linarith)] at this
  --> this : u' r * v r - 0 * v' r - (u' (-l) * v (-l) - 0 * v' (-l)) < 0 * (r - -l)
  nlinarith [hv r ⟨by linarith [hx.1], rb⟩, hv (-l) ⟨by linarith, by linarith [hx.2]⟩]

end Lattice1D
end

/-! ## The bottom of the spectrum

In momentum space both waves hop with a negative sign. It follows that the even solution at the bottom of the
spectrum lies between 0 and its value at the origin (`ground_state`). -/

noncomputable section
namespace Lattice1D
open Real Set Filter Topology FourierTransform

variable {E : ℝ} {u u' f w : ℝ → ℝ}

lemma primary_pos : 0 < primary := by unfold primary; norm_num
lemma secondary_nonneg : 0 ≤ secondary := by unfold secondary; norm_num

def β : ℝ := (√5 - 1) / 2
def depth : ℝ := primary + secondary + 1
def Q (E x : ℝ) : ℝ := potential x - E

lemma one_le_depth : 1 ≤ depth := by unfold depth; /-> ⊢ 1 ≤ primary + secondary + 1 -/ linarith [primary_pos, secondary_nonneg]

lemma potential_eq (x : ℝ) :
    potential x = (primary + secondary) / 2 - primary / 2 * cos (2 * x) - secondary / 2 * cos (2 * β * x) := by
  rw [potential, mul_assoc, cos_two_mul, cos_two_mul, sin_sq, sin_sq, β]; /-> ⊢ primary * (1 - cos x ^ 2) + secondary * (1 - cos ((√5 - 1) / 2 * x) ^ 2) = (primary + secondary) / 2 - primary / 2 * (2 * cos x ^ 2 - 1) - secondary / 2 * (2 * cos ((√5 - 1) / 2 * x) ^ 2 - 1) -/ ring

lemma potential_mem (x : ℝ) : 0 ≤ potential x ∧ potential x ≤ depth := by
  have := primary_pos; have := secondary_nonneg
  --> this✝ : 0 < primary;  this : 0 ≤ secondary
  unfold potential depth
  --> ⊢ 0 ≤ primary * sin x ^ 2 + secondary * sin ((√5 - 1) / 2 * x) ^ 2 ∧ primary * sin x ^ 2 + secondary * sin ((√5 - 1) / 2 * x) ^ 2 ≤ primary + secondary + 1
  exact ⟨by positivity, by nlinarith [sin_sq_le_one x, sin_sq_le_one ((√5 - 1) / 2 * x)]⟩

@[fun_prop] lemma potential_cont : Continuous potential := by unfold potential; /-> ⊢ Continuous fun x => primary * sin x ^ 2 + secondary * sin ((√5 - 1) / 2 * x) ^ 2 -/ fun_prop
lemma Q_smooth (E : ℝ) : ContDiff ℝ (⊤ : ℕ∞) (Q E) := by unfold Q potential; /-> ⊢ ContDiff ℝ ↑⊤ fun x => primary * sin x ^ 2 + secondary * sin ((√5 - 1) / 2 * x) ^ 2 - E -/ fun_prop

lemma Q_le (h0 : 0 ≤ E) (h1 : E ≤ depth) (x : ℝ) : |Q E x| ≤ depth := by
  have := potential_mem x
  --> this : 0 ≤ potential x ∧ potential x ≤ depth
  rw [Q, abs_le]; /-> ⊢ -depth ≤ potential x - E ∧ potential x - E ≤ depth -/ constructor <;> linarith

lemma Q_le' (E x : ℝ) : |Q E x| ≤ depth + |E| :=
  (abs_sub _ _).trans (by rw [abs_of_nonneg (potential_mem x).1]; /-> ⊢ potential x + |E| ≤ depth + |E| -/ linarith [potential_mem x])

lemma one_le' (E : ℝ) : 1 ≤ depth + |E| := by linarith [one_le_depth, abs_nonneg E]

lemma solve (E a y y' : ℝ) : ∃ u u', Sol (Q E) u u' ∧ u a = y ∧ u' a = y' :=
  exists_sol (Q_smooth E).continuous (one_le' E) (Q_le' E) a y y'

def hop (w : ℝ → ℝ) (k : ℝ) : ℝ :=
  primary / 4 * (w (k + 2) + w (k - 2)) + secondary / 4 * (w (k + 2 * β) + w (k - 2 * β))

/-- `H - E` in momentum space. -/
def dual (E : ℝ) (w : ℝ → ℝ) (k : ℝ) : ℝ := (k ^ 2 + (primary + secondary) / 2 - E) * w k - hop w k

/-- There is a positive supersolution in momentum space. -/
def Super (E : ℝ) : Prop :=
  ∃ (w : ℝ → ℝ) (δ M : ℝ), Continuous w ∧ 0 < δ ∧ (∀ k, δ ≤ w k) ∧ (∀ k, w k ≤ M) ∧ ∀ k, 0 ≤ dual E w k

lemma compact_integrable {ψ g : ℝ → ℝ} (c : HasCompactSupport ψ) (h : Continuous g)
    (z : ∀ x, ψ x = 0 → g x = 0) : Integrable g :=
  h.integrable_of_hasCompactSupport (c.mono fun x => mt (z x))

lemma Super.claim (h : Super E) : Claim E := by
  obtain ⟨w, δ, M, wc, δ0, lo, hi, sup⟩ := h
  --> w : ℝ → ℝ;  δ M : ℝ;  wc : Continuous w;  δ0 : 0 < δ;  lo : ∀ (k : ℝ), δ ≤ w k
  --> hi : ∀ (k : ℝ), w k ≤ M;  sup : ∀ (k : ℝ), 0 ≤ dual E w k
  intro ψ s c
  --> ψ : ℝ → ℝ;  s : ContDiff ℝ (↑⊤) ψ;  c : HasCompactSupport ψ
  --> ⊢ E * ∫ (x : ℝ), ψ x ^ 2 ≤ ∫ (x : ℝ), deriv ψ x ^ 2 + potential x * ψ x ^ 2
  have w0 (k) : 0 < w k := δ0.trans_le (lo k)
  have ψc := s.continuous
  --> ψc : Continuous ψ
  have s' := (contDiff_infty_iff_deriv.1 s).2
  --> s' : ContDiff ℝ (↑⊤) (deriv ψ)
  have ψc' := s'.continuous
  --> ψc' : Continuous (deriv ψ)
  have wave {φ : ℝ → ℝ} (s : ContDiff ℝ (⊤ : ℕ∞) φ) (c : HasCompactSupport φ) (κ : ℝ) :
      ∃ f : SchwartzMap ℝ ℂ, ⇑f = fun x : ℝ => Complex.exp ((κ * x : ℝ) * Complex.I) * φ x := by
    have r : ContDiff ℝ (⊤ : ℕ∞) Complex.ofReal := Complex.ofRealCLM.contDiff
    exact ⟨HasCompactSupport.toSchwartzMap (c.mono fun x => mt fun h => by simp [h])
      ((((r.comp (contDiff_const.mul contDiff_id)).mul contDiff_const).cexp).mul (r.comp s)), rfl⟩
  obtain ⟨f, hf⟩ := wave s c 0
  --> f : SchwartzMap ℝ ℂ;  hf : ⇑f = fun x => Complex.exp (↑(0 * x) * Complex.I) * ↑(ψ x)
  obtain ⟨f', hf'⟩ := wave s' c.deriv 0
  --> f' : SchwartzMap ℝ ℂ;  hf' : ⇑f' = fun x => Complex.exp (↑(0 * x) * Complex.I) * ↑(deriv ψ x)
  simp only [zero_mul, Complex.ofReal_zero, Complex.exp_zero, one_mul] at hf hf'
  --> hf : ⇑f = fun x => ↑(ψ x);  hf' : ⇑f' = fun x => ↑(deriv ψ x)
  have sq (f : SchwartzMap ℝ ℂ) : Integrable fun x => ‖f x‖ ^ 2 := (f.memLp 2).integrable_norm_pow two_ne_zero
  let g ξ := ‖𝓕 f ξ‖ ^ 2
  have gi : Integrable g := sq _
  have norm : ∫ ξ, g ξ = ∫ x, ψ x ^ 2 := by simp [g, SchwartzMap.integral_norm_sq_fourier, hf]
  have d (x) : HasDerivAt f (f' x) x := by
    rw [hf, hf']; /-> ⊢ HasDerivAt (fun x => ↑(ψ x)) ((fun x => ↑(deriv ψ x)) x) x -/ exact ((contDiff_infty_iff_deriv.1 s).1 x).hasDerivAt.ofReal_comp
  have df : deriv f = f' := funext fun x => (d x).deriv
  have kin (ξ) : ‖𝓕 f' ξ‖ ^ 2 = (2 * π * ξ) ^ 2 * g ξ := by
    simp only [g, SchwartzMap.fourier_coe]
    --> ⊢ ‖𝓕 (⇑f') ξ‖ ^ 2 = (2 * π * ξ) ^ 2 * ‖𝓕 (⇑f) ξ‖ ^ 2
    rw [← df, Real.fourier_deriv f.integrable f.differentiable (df ▸ f'.integrable)]
    --> ⊢ ‖(fun x => (2 * ↑π * Complex.I * ↑x) • 𝓕 (⇑f) x) ξ‖ ^ 2 = (2 * π * ξ) ^ 2 * ‖𝓕 (⇑f) ξ‖ ^ 2
    simp [mul_pow]
  have ki : Integrable fun ξ => (2 * π * ξ) ^ 2 * g ξ := by simpa only [kin] using sq (𝓕 f')
  have kinetic : ∫ ξ, (2 * π * ξ) ^ 2 * g ξ = ∫ x, deriv ψ x ^ 2 := by
    simp [← kin, SchwartzMap.integral_norm_sq_fourier, hf']
  let A (κ ξ : ℝ) := w (2 * π * ξ + κ) / (2 * w (2 * π * ξ)) * g ξ
  have Ai (κ) : Integrable (A κ) := gi.bdd_mul (c := M / (2 * δ))
    (Measurable.aestronglyMeasurable (by fun_prop)) (.of_forall fun ξ => by
      --> κ ξ : ℝ  ⊢ ‖w (2 * π * ξ + κ) / (2 * w (2 * π * ξ))‖ ≤ M / (2 * δ)
      have := w0 (2 * π * ξ + κ); have := w0 (2 * π * ξ)
      --> this✝ : 0 < w (2 * π * ξ + κ);  this : 0 < w (2 * π * ξ)
      rw [norm_of_nonneg (by positivity)]
      --> ⊢ w (2 * π * ξ + κ) / (2 * w (2 * π * ξ)) ≤ M / (2 * δ)
      gcongr
      --> ⊢ 0 ≤ M
      exacts [(w0 0).le.trans (hi 0), hi _, lo _])
  have cosine (κ) : ∫ x, cos (κ * x) * ψ x ^ 2 ≤ (∫ ξ, A (-κ) ξ) + ∫ ξ, A κ ξ := by
    obtain ⟨h, hh⟩ := wave s c κ
    --> h : SchwartzMap ℝ ℂ;  hh : ⇑h = fun x => Complex.exp (↑(κ * x) * Complex.I) * ↑(ψ x)
    have shift (ξ) : 𝓕 h ξ = 𝓕 f (ξ - κ / (2 * π)) := by
      simp only [SchwartzMap.fourier_coe, Real.fourier_real_eq_integral_exp_smul, hh, hf, smul_eq_mul]
      --> ⊢ ∫ (v : ℝ), Complex.exp (↑(-2 * π * v * ξ) * Complex.I) * (Complex.exp (↑(κ * v) * Complex.I) * ↑(ψ v)) = ∫ (v : ℝ), Complex.exp (↑(-2 * π * v * (ξ - κ / (2 * π))) * Complex.I) * ↑(ψ v)
      congr 1; ext x
      --> x : ℝ
      --> ⊢ Complex.exp (↑(-2 * π * x * ξ) * Complex.I) * (Complex.exp (↑(κ * x) * Complex.I) * ↑(ψ x)) = Complex.exp (↑(-2 * π * x * (ξ - κ / (2 * π))) * Complex.I) * ↑(ψ x)
      rw [← mul_assoc, ← Complex.exp_add, ← add_mul, ← Complex.ofReal_add]
      --> ⊢ Complex.exp (↑(-2 * π * x * ξ + κ * x) * Complex.I) * ↑(ψ x) = …
      congr 4; field_simp; /-> ⊢ x * (-(2 * π * ξ) + κ) = -(x * (2 * π * ξ - κ)) -/ ring
    have i : Integrable fun x => inner ℂ (f x) (h x) :=
      (f.continuous.inner h.continuous).integrable_of_hasCompactSupport (c.mono fun x => mt fun z => by simp [hf, z])
    have e : ∫ x, cos (κ * x) * ψ x ^ 2 = RCLike.re (∫ x, inner ℂ (f x) (h x)) := by
      rw [← integral_re i]; congr 1; ext x
      --> x : ℝ  ⊢ cos (κ * x) * ψ x ^ 2 = RCLike.re (inner ℂ (f x) (h x))
      simp only [hf, hh, RCLike.inner_apply, Complex.conj_ofReal, RCLike.re_to_complex, Complex.re_mul_ofReal,
        Complex.exp_ofReal_mul_I_re]; /-> ⊢ cos (κ * x) * ψ x ^ 2 = cos (κ * x) * ψ x * ψ x -/ ring
    rw [e, ← SchwartzMap.integral_inner_fourier_fourier, ← integral_sub_right_eq_self (A κ) (κ / (2 * π)),
      ← integral_add (Ai _) ((Ai κ).comp_sub_right _)]
    --> ⊢ RCLike.re (∫ (ξ : ℝ), inner ℂ ((𝓕 f) ξ) ((𝓕 h) ξ)) ≤ ∫ (a : ℝ), A (-κ) a + A κ (a - κ / (2 * π))
    refine (RCLike.re_le_norm _).trans (norm_integral_le_of_norm_le ((Ai _).add ((Ai κ).comp_sub_right _))
      (.of_forall fun ξ => (norm_inner_le_norm _ _).trans ?_))
    --> ξ : ℝ  ⊢ ‖(𝓕 f) ξ‖ * ‖(𝓕 h) ξ‖ ≤ A (-κ) ξ + A κ (ξ - κ / (2 * π))
    have : 2 * π * (ξ - κ / (2 * π)) = 2 * π * ξ + -κ := by field_simp; /-> ⊢ 2 * π * ξ - κ = 2 * π * ξ + -κ -/ ring
    simp only [A, g, shift, this, neg_add_cancel_right]
    --> ⊢ ‖(𝓕 f) ξ‖ * ‖(𝓕 f) (ξ - κ / (2 * π))‖ ≤ w (2 * π * ξ + -κ) / (2 * w (2 * π * ξ)) * ‖(𝓕 f) ξ‖ ^ 2 + w (2 * π * ξ) / (2 * w (2 * π * ξ + -κ)) * ‖(𝓕 f) (ξ - κ / (2 * π))‖ ^ 2
    have a := w0 (2 * π * ξ + -κ); have b := w0 (2 * π * ξ)
    --> a : 0 < w (2 * π * ξ + -κ);  b : 0 < w (2 * π * ξ)
    generalize w (2 * π * ξ + -κ) = x, w (2 * π * ξ) = y, ‖𝓕 f ξ‖ = m, ‖𝓕 f (ξ - κ / (2 * π))‖ = n at a b
    --> x y m n : ℝ;  a : 0 < x;  b : 0 < y  ⊢ m * n ≤ x / (2 * y) * m ^ 2 + y / (2 * x) * n ^ 2
    field_simp
    --> ⊢ m * n * x * 2 * y ≤ m ^ 2 * x ^ 2 + n ^ 2 * y ^ 2
    nlinarith [sq_nonneg (x * m - y * n)]
  have ci (κ) : Integrable fun x => cos (κ * x) * ψ x ^ 2 := compact_integrable c (by fun_prop) (by simp +contextual)
  have ni : Integrable fun x => ψ x ^ 2 := by simpa using ci 0
  have di : Integrable fun x => deriv ψ x ^ 2 := compact_integrable c.deriv (by fun_prop) (by simp)
  have split {a b c d : ℝ → ℝ} (ha : Integrable a) (hb : Integrable b) (hc : Integrable c) (hd : Integrable d)
      (r s t : ℝ) : ∫ x, (a x + r * b x - s * c x - t * d x) =
        (∫ x, a x) + r * (∫ x, b x) - s * (∫ x, c x) - t * ∫ x, d x := by
    rw [integral_sub, integral_sub, integral_add] <;> first | fun_prop | simp only [integral_const_mul]
  have e1 := split di ni (ci 2) (ci (2 * β)) ((primary + secondary) / 2) (primary / 2) (secondary / 2)
  --> e1 : ∫ (x : ℝ), deriv ψ x ^ 2 + (primary + secondary) / 2 * ψ x ^ 2 - primary / 2 * (cos (2 * x) * ψ x ^ 2) - secondary / 2 * (cos (2 * β * x) * ψ x ^ 2) = (((∫ (x : ℝ), deriv ψ x ^ 2) + (primary + secondary) / 2 * ∫ (x : ℝ), ψ x ^ 2) - primary / 2 * ∫ (x : ℝ), cos (2 * x) * ψ x ^ 2) - secondary / 2 * ∫ (x : ℝ), cos (2 * β * x) * ψ x ^ 2
  have e2 := split ki gi ((Ai (-2)).fun_add (Ai 2)) ((Ai (-(2 * β))).fun_add (Ai (2 * β)))
    ((primary + secondary) / 2 - E) (primary / 2) (secondary / 2)
  --> e2 : ∫ (x : ℝ), (2 * π * x) ^ 2 * g x + ((primary + secondary) / 2 - E) * g x - primary / 2 * (A (-2) x + A 2 x) - secondary / 2 * (A (-(2 * β)) x + A (2 * β) x) = (((∫ (x : ℝ), (2 * π * x) ^ 2 * g x) + ((primary + secondary) / 2 - E) * ∫ (x : ℝ), g x) - primary / 2 * ∫ (x : ℝ), A (-2) x + A 2 x) - secondary / 2 * ∫ (x : ℝ), A (-(2 * β)) x + A (2 * β) x
  rw [integral_add (Ai _) (Ai _), integral_add (Ai _) (Ai _), kinetic, norm] at e2
  --> e2 : … = ((∫ (x : ℝ), deriv ψ x ^ 2) + ((primary + secondary) / 2 - E) * ∫ (x : ℝ), ψ x ^ 2) - primary / 2 * ((∫ (a : ℝ), A (-2) a) + ∫ (a : ℝ), A 2 a) - secondary / 2 * ((∫ (a : ℝ), A (-(2 * β)) a) + ∫ (a : ℝ), A (2 * β) a)
  have p := le_of_le_of_eq (integral_nonneg fun ξ => by
    --> ξ : ℝ
    --> ⊢ 0 ξ ≤ (2 * π * ξ) ^ 2 * g ξ + ((primary + secondary) / 2 - E) * g ξ - primary / 2 * (A (-2) ξ + A 2 ξ) - secondary / 2 * (A (-(2 * β)) ξ + A (2 * β) ξ)
    have := w0 (2 * π * ξ)
    --> this : 0 < w (2 * π * ξ)
    refine le_of_le_of_eq (mul_nonneg (div_nonneg (sup (2 * π * ξ)) this.le) (sq_nonneg ‖𝓕 f ξ‖)) ?_
    --> ⊢ dual E w (2 * π * ξ) / w (2 * π * ξ) * ‖(𝓕 f) ξ‖ ^ 2 = …
    simp only [A, g, dual, hop, ← sub_eq_add_neg]
    generalize 2 * π * ξ = k at *
    --> k : ℝ;  this : 0 < w k  ⊢ (long)
    field_simp; ring) e2
  --> p : 0 ≤ ((∫ (x : ℝ), deriv ψ x ^ 2) + ((primary + secondary) / 2 - E) * ∫ (x : ℝ), ψ x ^ 2) - primary / 2 * ((∫ (a : ℝ), A (-2) a) + ∫ (a : ℝ), A 2 a) - secondary / 2 * ((∫ (a : ℝ), A (-(2 * β)) a) + ∫ (a : ℝ), A (2 * β) a)
  rw [show (fun x => deriv ψ x ^ 2 + potential x * ψ x ^ 2) = fun x => deriv ψ x ^ 2 + (primary + secondary) / 2 * ψ x ^ 2
    - primary / 2 * (cos (2 * x) * ψ x ^ 2) - secondary / 2 * (cos (2 * β * x) * ψ x ^ 2) by
      ext x; rw [potential_eq]; ring, e1]
  --> ⊢ E * ∫ (x : ℝ), ψ x ^ 2 ≤ (((∫ (x : ℝ), deriv ψ x ^ 2) + (primary + secondary) / 2 * ∫ (x : ℝ), ψ x ^ 2) - primary / 2 * ∫ (x : ℝ), cos (2 * x) * ψ x ^ 2) - secondary / 2 * ∫ (x : ℝ), cos (2 * β * x) * ψ x ^ 2
  linarith [mul_le_mul_of_nonneg_left (cosine 2) primary_pos.le, mul_le_mul_of_nonneg_left (cosine (2 * β)) secondary_nonneg]

lemma hop_mono (h : ∀ k, f k ≤ w k) (k : ℝ) : hop f k ≤ hop w k := by
  have := primary_pos; have := secondary_nonneg
  --> this✝ : 0 < primary;  this : 0 ≤ secondary
  unfold hop; /-> ⊢ primary / 4 * (f (k + 2) + f (k - 2)) + secondary / 4 * (f (k + 2 * β) + f (k - 2 * β)) ≤ primary / 4 * (w (k + 2) + w (k - 2)) + secondary / 4 * (w (k + 2 * β) + w (k - 2 * β)) -/ gcongr <;> apply h

/-- The maximum principle in momentum space. -/
lemma Super.nonneg (h : Super E) {M η : ℝ} (η0 : 0 < η) (b : ∀ k, |f k| ≤ M) (d : ∀ k, η ≤ dual E f k) (k : ℝ) :
    0 ≤ f k := by
  obtain ⟨w, δ, N, -, δ0, lo, hi, sup⟩ := h
  --> w : ℝ → ℝ;  δ N : ℝ;  δ0 : 0 < δ;  lo : ∀ (k : ℝ), δ ≤ w k;  hi : ∀ (k : ℝ), w k ≤ N
  --> sup : ∀ (k : ℝ), 0 ≤ dual E w k
  have := primary_pos; have := secondary_nonneg
  --> this✝ : 0 < primary;  this : 0 ≤ secondary
  have w0 (k) : 0 < w k := δ0.trans_le (lo k)
  have N0 := (w0 0).trans_le (hi 0)
  --> N0 : 0 < N
  have M0 := (abs_nonneg _).trans (b 0)
  --> M0 : 0 ≤ M
  obtain ⟨ε, ε0, small⟩ := exists_pos_mul_lt η0 (hop (fun _ => N) 0)
  --> ε : ℝ;  ε0 : 0 < ε;  small : hop (fun x => N) 0 * ε < η
  have key (n : ℕ) : ∀ k, min 0 (n * ε - M / δ) * w k ≤ f k := by
    induction n with
    | zero =>
      --> ⊢ ∀ (k : ℝ), min 0 (↑0 * ε - M / δ) * w k ≤ f k
      intro k
      have : M ≤ M / δ * w k := by rw [div_mul_eq_mul_div, le_div_iff₀ δ0]; gcongr; /-> ⊢ δ ≤ w k -/ exact lo k
      refine (mul_le_mul_of_nonneg_right (min_le_right _ _) (w0 k).le).trans ?_
      --> ⊢ (↑0 * ε - M / δ) * w k ≤ f k
      push_cast; /-> ⊢ (0 * ε - M / δ) * w k ≤ f k -/ linarith [(abs_le.1 (b k)).1]
    | succ n ih =>
      --> ih : ∀ (k : ℝ), min 0 (↑n * ε - M / δ) * w k ≤ f k
      --> ⊢ ∀ (k : ℝ), min 0 (↑(n + 1) * ε - M / δ) * w k ≤ f k
      intro k
      set t := min 0 (n * ε - M / δ)
      set s := min 0 ((n + 1 : ℕ) * ε - M / δ)
      --> ⊢ s * w k ≤ f k
      have st : s ≤ t + ε := by simp only [s, t]; push_cast; /-> ⊢ min 0 ((↑n + 1) * ε - M / δ) ≤ min 0 (↑n * ε - M / δ) + ε -/ grind
      have s0 : s ≤ 0 := min_le_left _ _
      have h0 : 0 < hop w k := lt_of_lt_of_le (by unfold hop; positivity) (hop_mono lo k)
      have h1 : t * hop w k ≤ hop f k := le_trans (by unfold hop; linarith) (hop_mono ih k)
      have h2 : hop w k ≤ hop (fun _ => N) 0 := hop_mono hi k
      --> h2 : hop w k ≤ hop (fun x => N) 0
      have a := sup k; have b := d k
      --> a : 0 ≤ dual E w k;  b : η ≤ dual E f k
      unfold dual at a b
      --> a : 0 ≤ (k ^ 2 + (primary + secondary) / 2 - E) * w k - hop w k
      --> b : η ≤ (k ^ 2 + (primary + secondary) / 2 - E) * f k - hop f k
      have pos : 0 < k ^ 2 + (primary + secondary) / 2 - E := pos_of_mul_pos_left (by linarith) (w0 k).le
      refine le_of_mul_le_mul_left ?_ pos
      --> ⊢ (k ^ 2 + (primary + secondary) / 2 - E) * (s * w k) ≤ (k ^ 2 + (primary + secondary) / 2 - E) * f k
      nlinarith [mul_nonneg (neg_nonneg.2 s0) a]
  obtain ⟨n, hn⟩ := exists_nat_ge (M / δ / ε)
  --> n : ℕ;  hn : M / δ / ε ≤ ↑n
  simpa [min_eq_left (sub_nonneg.2 ((div_le_iff₀ ε0).1 hn))] using key n k

lemma super_of {M η ε : ℝ} (c : Continuous f) (lo : ∀ k, 0 ≤ f k) (hi : ∀ k, f k ≤ M) (d : ∀ k, η ≤ dual E f k)
    (ε0 : 0 ≤ ε) (h : ε * M < η) : Super (E + ε) := by
  obtain ⟨δ, δ0, small⟩ := exists_pos_mul_lt (sub_pos.2 h) (E + ε)
  --> δ : ℝ;  δ0 : 0 < δ;  small : (E + ε) * δ < η - ε * M
  refine ⟨fun k => f k + δ, δ, M + δ, by fun_prop, δ0, by simpa, by simpa, fun k => ?_⟩
  --> k : ℝ  ⊢ 0 ≤ dual (E + ε) (fun k => f k + δ) k
  have := d k
  --> this : η ≤ dual E f k
  simp only [dual, hop] at *
  --> d : ∀ (k : ℝ), η ≤ (k ^ 2 + (primary + secondary) / 2 - E) * f k - (primary / 4 * (f (k + 2) + f (k - 2)) + secondary / 4 * (f (k + 2 * β) + f (k - 2 * β)))
  --> this : η ≤ (k ^ 2 + (primary + secondary) / 2 - E) * f k - (primary / 4 * (f (k + 2) + f (k - 2)) + secondary / 4 * (f (k + 2 * β) + f (k - 2 * β)))
  --> ⊢ 0 ≤ (k ^ 2 + (primary + secondary) / 2 - (E + ε)) * (f k + δ) - (primary / 4 * (f (k + 2) + δ + (f (k - 2) + δ)) + secondary / 4 * (f (k + 2 * β) + δ + (f (k - 2 * β) + δ)))
  linarith [mul_le_mul_of_nonneg_left (hi k) ε0, mul_nonneg (sq_nonneg k) δ0.le]

/-- The even solution. -/
structure Even (E : ℝ) (u u' : ℝ → ℝ) : Prop where
  sol : Sol (Q E) u u'
  one : u 0 = 1
  flat : u' 0 = 0

lemma exists_even (E : ℝ) : ∃ u u', Even E u u' :=
  let ⟨u, u', a, b, c⟩ := solve E 0 1 0; ⟨u, u', a, b, c⟩

lemma Even.abs (h : Even E u u') (x : ℝ) : u |x| = u x := by
  rcases le_total 0 x with c | c
  --> c : 0 ≤ x
  · rw [abs_of_nonneg c]
  --> c : x ≤ 0
  have k := h.sol.move (p := Q E) 0 (-1) (by simp) (by simp [Q, potential])
  --> k : Sol (Q E) (fun x => u (0 + -1 * x)) fun x => -1 * u' (0 + -1 * x)
  have := (h.sol.near (one_le' E) (Q_le' E) (ε := 0) (neg_nonneg.2 c) k.d k.d' (by simp) (by simp [h.flat]) (by simp)).1
  --> this : |u (0 + -1 * -x) - u (-x)| ≤ 0 * rexp ((depth + |E|) * -x)
  simp [sub_eq_zero] at this
  --> this : u x = u (-x)
  rw [abs_of_nonpos c, this]

/-- The cosine transform of the solution that vanishes at `L`. -/
lemma Even.transform (h : Even E u u') {L : ℝ} (L0 : 0 ≤ L) : ∃ (f : ℝ → ℝ) (M : ℝ), Continuous f ∧ (∀ k, |f k| ≤ M) ∧
    (∀ k, dual E f k = u L - cos (k * L)) ∧ ((∀ x, 0 < u x) → f 0 = M) := by
  obtain ⟨φ, φ', s, a, b⟩ := solve E L 0 (-1)
  --> φ φ' : ℝ → ℝ;  s : Sol (Q E) φ φ';  a : φ L = 0;  b : φ' L = -1
  have c := s.c
  --> c : Continuous φ
  have W (x) : φ' x * u x - φ x * u' x = -u L := by simp [s.wronskian_const h.sol x L, a, b]
  refine ⟨fun k => ∫ x in 0..L, φ x * cos (k * x), ∫ x in 0..L, |φ x|,
    intervalIntegral.continuous_parametric_intervalIntegral_of_continuous' (by fun_prop) _ _,
    fun k => ?_, fun k => ?_, fun pos => intervalIntegral.integral_congr fun x hx => ?_⟩
  --> k : ℝ  ⊢ |(fun k => ∫ (x : ℝ) in 0..L, φ x * cos (k * x)) k| ≤ ∫ (x : ℝ) in 0..L, |φ x|
  · refine (intervalIntegral.abs_integral_le_integral_abs L0).trans (intervalIntegral.integral_mono L0
      (Continuous.intervalIntegrable (by fun_prop) _ _) (c.abs.intervalIntegrable _ _) fun x => ?_)
    --> x : ℝ  ⊢ |φ x * cos (k * x)| ≤ |φ x|
    simpa using mul_le_of_le_one_right (abs_nonneg (φ x)) (abs_cos_le_one (k * x))
  --> k : ℝ  ⊢ dual E (fun k => ∫ (x : ℝ) in 0..L, φ x * cos (k * x)) k = u L - cos (k * L)
  · have D (x) : HasDerivAt (fun x => φ' x * cos (k * x) + k * φ x * sin (k * x))
        (dual E (fun k => φ x * cos (k * x)) k) x := by
      have l := (hasDerivAt_id' x).const_mul k
      --> l : HasDerivAt (fun y => k * y) (k * 1) x
      refine (((s.d' x).mul l.cos).add (((s.d x).const_mul k).mul l.sin)).congr_deriv ?_
      --> ⊢ Q E x * φ x * cos (k * x) + φ' x * (-sin (k * x) * (k * 1)) + (k * φ' x * sin (k * x) + k * φ x * (cos (k * x) * (k * 1))) = dual E (fun k => φ x * cos (k * x)) k
      simp only [dual, hop, Q, potential_eq, add_mul k, sub_mul k, cos_add, cos_sub]; ring
    have e := intervalIntegral.integral_eq_sub_of_hasDerivAt (a := 0) (b := L) (fun x _ => D x)
      (Continuous.intervalIntegrable (by unfold dual hop; fun_prop) _ _)
    --> e : ∫ (y : ℝ) in 0..L, dual E (fun k => φ y * cos (k * y)) k = φ' L * cos (k * L) + k * φ L * sin (k * L) - (φ' 0 * cos (k * 0) + k * φ 0 * sin (k * 0))
    have := W 0
    --> this : φ' 0 * u 0 - φ 0 * u' 0 = -u L
    simp only [h.one, h.flat, a, b, mul_zero, cos_zero, sin_zero] at this e
    --> this : φ' 0 * 1 - 0 = -u L
    --> e : ∫ (y : ℝ) in 0..L, dual E (fun k => φ y * cos (k * y)) k = -1 * cos (k * L) + 0 * sin (k * L) - (φ' 0 * 1 + 0)
    refine Eq.trans ?_ (e.trans (by linarith))
    --> ⊢ … = ∫ (y : ℝ) in 0..L, dual E (fun k => φ y * cos (k * y)) k
    simp only [dual, hop]
    simp (disch := exact Continuous.intervalIntegrable (by fun_prop) _ _) only
      [intervalIntegral.integral_sub, intervalIntegral.integral_add, intervalIntegral.integral_const_mul]
  --> pos : ∀ (x : ℝ), 0 < u x;  x : ℝ;  hx : x ∈ uIcc 0 L  ⊢ φ x * cos (0 * x) = |φ x|
  · rw [uIcc_of_le L0] at hx
    --> hx : x ∈ Icc 0 L
    have := grow (fun x => ((s.d x).fun_div (h.sol.d x) (pos x).ne').fun_neg) 0 hx.2 fun y _ _ => by
      --> y : ℝ;  x✝¹ : x < y;  x✝ : y < L  ⊢ 0 ≤ -((φ' y * u y - φ y * u' y) / u y ^ 2)
      rw [W, neg_div, neg_neg]; have := pos L; /-> this : 0 < u L  ⊢ 0 ≤ u L / u y ^ 2 -/ positivity
    --> this : -(φ x / u x) + 0 * (L - x) ≤ -(φ L / u L)
    simp [a, le_div_iff₀ (pos x)] at this
    --> this : 0 ≤ φ x
    simp [abs_of_nonneg this]

/-- Below the spectrum the even solution has no zero. Otherwise we could cut it off there. -/
lemma Even.pos (h : Even E u u') {F : ℝ} (claim : Claim F) (lt : E < F) (x : ℝ) : 0 < u x := by
  by_contra! neg
  --> neg : u x ≤ 0  ⊢ False
  obtain ⟨c, c0, -, zero, -⟩ := first_zero h.sol.c (abs_nonneg x) (by simp [h.one]) (by rwa [h.abs])
  --> c : ℝ;  c0 : 0 < c;  zero : u c = 0
  have uc := h.sol.c; have uc' := h.sol.c'
  --> uc : Continuous u;  uc' : Continuous u'
  obtain ⟨M, hM⟩ := (isCompact_Icc (a := 0) (b := c)).exists_bound_of_continuousOn uc'.continuousOn
  --> M : ℝ;  hM : ∀ x ∈ Icc 0 c, ‖u' x‖ ≤ M
  have M0 : 0 ≤ M := (norm_nonneg _).trans (hM 0 ⟨le_rfl, c0.le⟩)
  have lip (x) (hx : |x| ≤ c) : |x| * |u x| ≤ M * (c ^ 2 - x ^ 2) := by
    have := (convex_Icc 0 c).norm_image_sub_le_of_norm_hasDerivWithin_le (fun x _ => (h.sol.d x).hasDerivWithinAt) hM
      (x := |x|) (y := c) ⟨abs_nonneg x, hx⟩ ⟨c0.le, le_rfl⟩
    --> this : ‖u c - u |x|‖ ≤ M * ‖c - |x|‖
    simp only [zero, h.abs, zero_sub, norm_eq_abs, abs_neg, abs_of_nonneg (sub_nonneg.2 hx)] at this
    --> this : |u x| ≤ M * (c - |x|)
    rw [← sq_abs x]
    --> ⊢ |x| * |u x| ≤ M * (c ^ 2 - |x| ^ 2)
    nlinarith [abs_nonneg x, abs_nonneg (u x)]
  let T := smoothTransition
  have Ts : ContDiff ℝ (⊤ : ℕ∞) T := smoothTransition.contDiff
  have Tc := Ts.continuous
  --> Tc : Continuous T
  have Tc' := (contDiff_infty_iff_deriv.1 Ts).2.continuous
  --> Tc' : Continuous (deriv T)
  have T0 {s : ℝ} (hs : s ≤ 0) : deriv T s = 0 := IsLocalMin.deriv_eq_zero (.of_forall fun y => by
    --> s : ℝ;  hs : s ≤ 0;  y : ℝ  ⊢ T s ≤ T y
    simpa [T, smoothTransition.zero_of_nonpos hs] using smoothTransition.nonneg y)
  have T1 {s : ℝ} (hs : 1 ≤ s) : deriv T s = 0 := IsLocalMax.deriv_eq_zero (.of_forall fun y => by
    --> s : ℝ;  hs : 1 ≤ s;  y : ℝ  ⊢ T y ≤ T s
    simpa [T, smoothTransition.one_of_one_le hs] using smoothTransition.le_one y)
  obtain ⟨C, hC⟩ := (continuous_id'.fun_mul Tc').bounded_above_of_compact_support
    (.intro (isCompact_Icc (a := 0) (b := 1)) fun s hs => by
      --> s : ℝ;  hs : s ∉ Icc 0 1  ⊢ s * deriv T s = 0
      rcases le_total s 0 with k | k
      --> k : s ≤ 0
      · simp [T0 k]
      --> k : 0 ≤ s
      · simp [T1 (not_le.1 fun l => hs ⟨k, l⟩).le])
  --> C : ℝ;  hC : ∀ (x : ℝ), ‖x * deriv T x‖ ≤ C
  let χ (n x : ℝ) := T (n * (c ^ 2 - x ^ 2))
  let χ' (n x : ℝ) := deriv T (n * (c ^ 2 - x ^ 2)) * (n * -(2 * x))
  have out {n x : ℝ} (n0 : 0 ≤ n) (hx : x ∉ Icc (-c) c) : χ n x = 0 ∧ χ' n x = 0 := by
    have : n * (c ^ 2 - x ^ 2) ≤ 0 := mul_nonpos_of_nonneg_of_nonpos n0 (by
      --> ⊢ c ^ 2 - x ^ 2 ≤ 0
      by_contra! k; /-> k : 0 < c ^ 2 - x ^ 2  ⊢ False -/ exact hx (abs_le_of_sq_le_sq' (by linarith) c0.le))
    exact ⟨smoothTransition.zero_of_nonpos this, by simp [χ', T0 this]⟩
  have int {g : ℝ → ℝ} (gc : Continuous g) (z : ∀ x ∉ Icc (-c) c, g x = 0) : Integrable g :=
    gc.integrable_of_hasCompactSupport (.intro isCompact_Icc z)
  have i0 {n : ℝ} (n0 : 0 ≤ n) : Integrable fun x => (χ n x * u x) ^ 2 :=
    int (by fun_prop) fun x hx => by simp [out n0 hx]
  have key (n : ℝ) (n1 : 1 ≤ n) : (F - E) * ∫ x, (χ 1 x * u x) ^ 2 ≤ ∫ x, (χ' n x * u x) ^ 2 := by
    have n0 : 0 ≤ n := by linarith
    have d (x) : HasDerivAt (χ n) (χ' n x) x := by
      have := (((contDiff_infty_iff_deriv.1 Ts).1 _).hasDerivAt).comp x (((hasDerivAt_pow 2 x).const_sub (c ^ 2)).const_mul n)
      --> this : HasDerivAt (T ∘ fun y => n * (c ^ 2 - y ^ 2)) (deriv T (n * (c ^ 2 - x ^ 2)) * (n * -(↑2 * x ^ (2 - 1)))) x
      exact this.congr_deriv (by simp [χ'])
    have a := claim (fun x => χ n x * u x) ((Ts.comp (by fun_prop)).mul (h.sol.smooth (Q_smooth E)))
      (.intro (isCompact_Icc (a := -c) (b := c)) fun x hx => by simp [out n0 hx])
    --> a : F * ∫ (x : ℝ), (χ n x * u x) ^ 2 ≤ ∫ (x : ℝ), deriv (fun x => χ n x * u x) x ^ 2 + potential x * (χ n x * u x) ^ 2
    simp only [fun x => ((d x).fun_mul (h.sol.d x)).deriv] at a
    --> a : F * ∫ (x : ℝ), (χ n x * u x) ^ 2 ≤ ∫ (x : ℝ), (χ' n x * u x + χ n x * u' x) ^ 2 + potential x * (χ n x * u x) ^ 2
    have i1 : Integrable fun x => (χ' n x * u x + χ n x * u' x) ^ 2 + potential x * (χ n x * u x) ^ 2 :=
      int (by fun_prop) fun x hx => by simp [out n0 hx]
    have i2 : Integrable fun x => (χ' n x * u x) ^ 2 := int (by fun_prop) fun x hx => by simp [out n0 hx]
    have b := integral_eq_zero_of_hasDerivAt_of_integrable (f := fun x => χ n x * u x * (χ n x * u' x))
      (fun x => (((d x).fun_mul (h.sol.d x)).fun_mul ((d x).fun_mul (h.sol.d' x))).congr_deriv (by simp [Q]; /-> neg : u x✝ ≤ 0  ⊢ (χ' n x * u x + χ n x * u' x) * (χ n x * u' x) + χ n x * u x * (χ' n x * u' x + χ n x * ((potential x - E) * u x)) = (χ' n x * u x + χ n x * u' x) ^ 2 + potential x * (χ n x * u x) ^ 2 - E * (χ n x * u x) ^ 2 - (χ' n x * u x) ^ 2 -/ ring))
      ((i1.sub ((i0 n0).const_mul E)).sub i2) (int (by fun_prop) fun x hx => by simp [out n0 hx])
    --> b : ∫ (x : ℝ), (((fun x => (χ' n x * u x + χ n x * u' x) ^ 2 + potential x * (χ n x * u x) ^ 2) - fun x => E * (χ n x * u x) ^ 2) - fun x => (χ' n x * u x) ^ 2) x = 0
    rw [integral_sub' (i1.sub ((i0 n0).const_mul E)) i2, integral_sub' i1 ((i0 n0).const_mul E), integral_const_mul] at b
    --> b : ((∫ (a : ℝ), (χ' n a * u a + χ n a * u' a) ^ 2 + potential a * (χ n a * u a) ^ 2) - E * ∫ (a : ℝ), (χ n a * u a) ^ 2) - ∫ (a : ℝ), (χ' n a * u a) ^ 2 = 0
    have m := integral_mono (i0 zero_le_one) (i0 n0) fun x => by
      --> neg : u x✝ ≤ 0  ⊢ (χ 1 x * u x) ^ 2 ≤ (χ n x * u x) ^ 2
      simp only [mul_pow, χ, one_mul]
      --> ⊢ T (c ^ 2 - x ^ 2) ^ 2 * u x ^ 2 ≤ T (n * (c ^ 2 - x ^ 2)) ^ 2 * u x ^ 2
      gcongr ?_ ^ 2 * _
      --> ⊢ 0 ≤ (c ^ 2 - x ^ 2).smoothTransition
      · exact smoothTransition.nonneg _
      --> ⊢ (c ^ 2 - x ^ 2).smoothTransition ≤ T (n * (c ^ 2 - x ^ 2))
      rcases le_total (c ^ 2 - x ^ 2) 0 with k | k
      --> k : c ^ 2 - x ^ 2 ≤ 0
      · exact (smoothTransition.zero_of_nonpos k).le.trans (smoothTransition.nonneg _)
      --> k : 0 ≤ c ^ 2 - x ^ 2
      · exact smoothTransition.monotone (le_mul_of_one_le_left k n1)
    --> m : ∫ (x : ℝ), (χ 1 x * u x) ^ 2 ≤ ∫ (x : ℝ), (χ n x * u x) ^ 2
    nlinarith
  have lim : Tendsto (fun n => ∫ x, (χ' n x * u x) ^ 2) atTop (𝓝 (∫ _ : ℝ, (0 : ℝ))) := by
    refine tendsto_integral_filter_of_dominated_convergence ((Icc (-c) c).indicator fun _ => (2 * M * C) ^ 2)
      (.of_forall fun n => Continuous.aestronglyMeasurable (by fun_prop)) ?_
      ((integrable_indicator_iff measurableSet_Icc).2 continuous_const.integrableOn_Icc) (.of_forall fun x => ?_)
    --> ⊢ ∀ᶠ (n : ℝ) in atTop, ∀ᵐ (a : ℝ), ‖(χ' n a * u a) ^ 2‖ ≤ (Icc (-c) c).indicator (fun x => (2 * M * C) ^ 2) a
    · filter_upwards [eventually_ge_atTop 0] with n n0
      --> n : ℝ;  n0 : 0 ≤ n
      refine .of_forall fun x => ?_
      --> neg : u x✝ ≤ 0  ⊢ ‖(χ' n x * u x) ^ 2‖ ≤ (Icc (-c) c).indicator (fun x => (2 * M * C) ^ 2) x
      by_cases hx : x ∈ Icc (-c) c
      --> hx : x ∈ Icc (-c) c
      · rw [indicator_of_mem hx, norm_pow]
        --> ⊢ ‖χ' n x * u x‖ ^ 2 ≤ (2 * M * C) ^ 2
        gcongr
        --> ⊢ ‖χ' n x * u x‖ ≤ 2 * M * C
        calc ‖χ' n x * u x‖ = 2 * |n| * |deriv T (n * (c ^ 2 - x ^ 2))| * (|x| * |u x|) := by simp [χ']; /-> ⊢ |deriv T (n * (c ^ 2 - x ^ 2))| * (|n| * (2 * |x|)) * |u x| = … -/ ring
          _ ≤ 2 * |n| * |deriv T (n * (c ^ 2 - x ^ 2))| * (M * |c ^ 2 - x ^ 2|) := by
            gcongr _ * ?_; /-> ⊢ |x| * |u x| ≤ M * |c ^ 2 - x ^ 2| -/ exact (lip x (abs_le.2 hx)).trans (by gcongr; /-> ⊢ c ^ 2 - x ^ 2 ≤ |c ^ 2 - x ^ 2| -/ exact le_abs_self _)
          _ = 2 * M * ‖n * (c ^ 2 - x ^ 2) * deriv T (n * (c ^ 2 - x ^ 2))‖ := by simp; /-> ⊢ … = 2 * M * (|n| * |c ^ 2 - x ^ 2| * |deriv T (n * (c ^ 2 - x ^ 2))|) -/ ring
          _ ≤ _ := by gcongr; /-> ⊢ ‖n * (c ^ 2 - x ^ 2) * deriv T (n * (c ^ 2 - x ^ 2))‖ ≤ C -/ exact hC _
      --> hx : x ∉ Icc (-c) c
      · simp [indicator_of_notMem hx, out n0 hx]
    --> neg : u x✝ ≤ 0  ⊢ Tendsto (fun n => (χ' n x * u x) ^ 2) atTop (𝓝 0)
    · refine tendsto_const_nhds.congr' ?_
      --> ⊢ (fun x => 0) =ᶠ[atTop] fun n => (χ' n x * u x) ^ 2
      rcases le_or_gt (c ^ 2 - x ^ 2) 0 with k | k
      --> k : c ^ 2 - x ^ 2 ≤ 0
      · filter_upwards [eventually_ge_atTop 0] with n n0
        --> n : ℝ;  n0 : 0 ≤ n  ⊢ 0 = (χ' n x * u x) ^ 2
        simp [χ', T0 (mul_nonpos_of_nonneg_of_nonpos n0 k)]
      --> k : 0 < c ^ 2 - x ^ 2
      · filter_upwards [eventually_ge_atTop (1 / (c ^ 2 - x ^ 2))] with n n0
        --> n : ℝ;  n0 : 1 / (c ^ 2 - x ^ 2) ≤ n  ⊢ 0 = (χ' n x * u x) ^ 2
        simp [χ', T1 ((div_le_iff₀ k).1 n0)]
  --> lim : Tendsto (fun n => ∫ (x : ℝ), (χ' n x * u x) ^ 2) atTop (𝓝 (∫ (x : ℝ), 0))
  have := ge_of_tendsto lim (eventually_atTop.2 ⟨1, key⟩)
  --> this : (F - E) * ∫ (x : ℝ), (χ 1 x * u x) ^ 2 ≤ ∫ (x : ℝ), 0
  rw [integral_zero] at this
  --> this : (F - E) * ∫ (x : ℝ), (χ 1 x * u x) ^ 2 ≤ 0
  refine this.not_gt (mul_pos (sub_pos.2 lt) (integral_pos_of_integrable_nonneg_nonzero (x := 0) (by fun_prop)
    (i0 zero_le_one) (fun x => sq_nonneg _) ?_))
  --> ⊢ (χ 1 0 * u 0) ^ 2 ≠ 0
  simp [χ, T, h.one, c0.ne']

lemma Even.nonneg (h : Even E u u') (claim : Claim E) (x : ℝ) : 0 ≤ u x := by
  by_contra! neg
  --> neg : u x < 0  ⊢ False
  obtain ⟨M, hM⟩ := (isCompact_Icc (a := 0) (b := |x|)).exists_bound_of_continuousOn h.sol.c.continuousOn
  --> M : ℝ;  hM : ∀ x_1 ∈ Icc 0 |x|, ‖u x_1‖ ≤ M
  have M0 : 0 ≤ M := (norm_nonneg _).trans (hM 0 ⟨le_rfl, abs_nonneg x⟩)
  obtain ⟨ε, ε0, small⟩ := exists_pos_mul_lt (neg_pos.2 neg) (M * exp ((depth + |E| + 1) * |x|))
  --> ε : ℝ;  ε0 : 0 < ε;  small : M * rexp ((depth + |E| + 1) * |x|) * ε < -u x
  have m0 := lt_min ε0 one_pos
  --> m0 : 0 < min ε 1
  obtain ⟨v, v', k⟩ := exists_even (E - min ε 1)
  --> v v' : ℝ → ℝ;  k : Even (E - min ε 1) v v'
  have := (k.sol.near (K := depth + |E| + 1) (ε := ε * M) (by linarith [one_le' E]) (fun y => (Q_le' _ y).trans (by
    --> y : ℝ  ⊢ depth + |E - min ε 1| ≤ depth + |E| + 1
    linarith [abs_sub E (min ε 1), abs_of_pos m0, min_le_right ε 1])) (abs_nonneg x) h.sol.d h.sol.d'
    (by rw [h.one, k.one]) (by rw [h.flat, k.flat]) fun y hy => by
      --> y : ℝ;  hy : y ∈ Icc 0 |x|  ⊢ |Q E y * u y - Q (E - min ε 1) y * u y| ≤ ε * M
      rw [show Q E y * u y - Q (E - min ε 1) y * u y = -(min ε 1 * u y) by unfold Q; ring, abs_neg, abs_mul, abs_of_pos m0]
      --> ⊢ min ε 1 * |u y| ≤ ε * M
      exact mul_le_mul (min_le_left _ _) (hM y hy) (abs_nonneg _) ε0.le).1
  --> this : |u |x| - v |x|| ≤ ε * M * rexp ((depth + |E| + 1) * |x|)
  linarith [(abs_le.1 this).1, k.pos claim (by linarith) |x|, h.abs x]

/-- Below the spectrum the even solution is unbounded. -/
lemma Even.unbounded (h : Even E u u') {F : ℝ} (claim : Claim F) (lt : E < F) (B : ℝ) : ∃ L, 0 ≤ L ∧ B < u L := by
  by_contra! bdd
  --> bdd : ∀ (L : ℝ), 0 ≤ L → u L ≤ B  ⊢ False
  obtain ⟨G, EG, GF⟩ := exists_between lt
  --> G : ℝ;  EG : E < G;  GF : G < F
  obtain ⟨v, v', k⟩ := exists_even G
  --> v v' : ℝ → ℝ;  k : Even G v v'
  have u0 := h.pos claim lt; have v0 := k.pos claim GF
  --> u0 : ∀ (x : ℝ), 0 < u x;  v0 : ∀ (x : ℝ), 0 < v x
  have gap := sub_pos.2 EG
  --> gap : 0 < G - E
  let W x := u' x * v x - u x * v' x
  have D (x) : HasDerivAt W ((G - E) * (u x * v x)) x := (h.sol.wronskian k.sol x).congr_deriv (by simp [Q])
  have D0 (x) : 0 < (G - E) * (u x * v x) := mul_pos gap (mul_pos (u0 x) (v0 x))
  have mono : StrictMono W := strictMono_of_hasDerivAt_pos D D0
  have W0 : W 0 = 0 := by simp [W, h.flat, k.flat]
  have W1 : 0 < W 1 := W0 ▸ mono one_pos
  obtain ⟨K, K0, le⟩ : ∃ K, 0 < K ∧ ∀ x, W x ≤ K * (u x * v x) := by
    refine ⟨depth + |E| + (depth + |G|), by linarith [one_le' E, one_le' G], fun x => ?_⟩
    --> x : ℝ  ⊢ W x ≤ (depth + |E| + (depth + |G|)) * (u x * v x)
    have a := (abs_le.1 (h.sol.harnack (one_le' E) (Q_le' E) (fun x => (u0 x).le) x)).2
    --> a : u' x ≤ (depth + |E|) * u x
    have b := (abs_le.1 (k.sol.harnack (one_le' G) (Q_le' G) (fun x => (v0 x).le) x)).1
    --> b : -((depth + |G|) * v x) ≤ v' x
    simp only [W]; /-> ⊢ u' x * v x - u x * v' x ≤ (depth + |E| + (depth + |G|)) * (u x * v x) -/ nlinarith [u0 x, v0 x]
  have vu (x) (hx : 0 ≤ x) : v x ≤ u x := by
    have := grow (fun x => (h.sol.d x).fun_div (k.sol.d x) (v0 x).ne') 0 hx fun y y0 _ =>
      div_nonneg (W0 ▸ mono y0).le (sq_nonneg _)
    --> this : u 0 / v 0 + 0 * (x - 0) ≤ u x / v x
    simpa [h.one, k.one, le_div_iff₀ (v0 x)] using this
  have c0 : 0 < (G - E) * (W 1 / K) := by positivity
  have t0 : 0 ≤ K * (B * B) / ((G - E) * (W 1 / K)) := by have := mul_self_nonneg B; /-> this : 0 ≤ B * B -/ positivity
  have := grow D (a := 1) ((G - E) * (W 1 / K)) (le_add_of_nonneg_right t0) fun x x1 _ => by
    --> x : ℝ;  x1 : 1 < x;  x✝ : x < 1 + K * (B * B) / ((G - E) * (W 1 / K))
    --> ⊢ (G - E) * (W 1 / K) ≤ (G - E) * (u x * v x)
    gcongr; rw [div_le_iff₀' K0]; /-> ⊢ W 1 ≤ K * (u x * v x) -/ exact (mono x1).le.trans (le x)
  --> this : W 1 + (G - E) * (W 1 / K) * (1 + K * (B * B) / ((G - E) * (W 1 / K)) - 1) ≤ W (1 + K * (B * B) / ((G - E) * (W 1 / K)))
  rw [add_sub_cancel_left, mul_div_cancel₀ _ c0.ne'] at this
  --> this : W 1 + K * (B * B) ≤ W (1 + K * (B * B) / ((G - E) * (W 1 / K)))
  have top (x) (hx : 0 ≤ x) : W x ≤ K * (B * B) := (le x).trans (mul_le_mul_of_nonneg_left
    (mul_le_mul (bdd x hx) ((vu x hx).trans (bdd x hx)) (v0 x).le ((u0 x).le.trans (bdd x hx))) K0.le)
  linarith [top _ (add_nonneg zero_le_one t0)]

/-- The bottom of the spectrum, as `claim_iff` shows. -/
def ground : ℝ := sSup {E | Super E}

lemma super_zero : Super 0 :=
  ⟨fun _ => 1, 1, 1, continuous_const, one_pos, by simp, by simp, fun k => by
    --> ⊢ 0 ≤ dual 0 (fun x => 1) k
    simp only [dual, hop]; /-> ⊢ 0 ≤ (k ^ 2 + (primary + secondary) / 2 - 0) * 1 - (primary / 4 * (1 + 1) + secondary / 4 * (1 + 1)) -/ linarith [sq_nonneg k]⟩

lemma Super.le_depth (h : Super E) : E ≤ depth := by
  obtain ⟨w, δ, N, -, δ0, lo, -, sup⟩ := h
  --> w : ℝ → ℝ;  δ N : ℝ;  δ0 : 0 < δ;  lo : ∀ (k : ℝ), δ ≤ w k;  sup : ∀ (k : ℝ), 0 ≤ dual E w k
  have := primary_pos; have := secondary_nonneg
  --> this✝ : 0 < primary;  this : 0 ≤ secondary
  have h0 : 0 < hop w 0 := lt_of_lt_of_le (by unfold hop; positivity) (hop_mono lo 0)
  have := pos_of_mul_pos_left (h0.trans_le (sub_nonneg.1 (sup 0))) (δ0.le.trans (lo 0))
  --> this : 0 < 0 ^ 2 + (primary + secondary) / 2 - E
  unfold depth; /-> ⊢ E ≤ primary + secondary + 1 -/ linarith

lemma Super.le (h : Super E) : E ≤ ground := le_csSup ⟨depth, fun _ h => Super.le_depth h⟩ h
lemma ground_le : ground ≤ depth := csSup_le ⟨0, super_zero⟩ fun _ h => Super.le_depth h

lemma super_of_lt (h : E < ground) : Super E := by
  obtain ⟨F, ⟨w, δ, N, c, δ0, lo, hi, sup⟩, lt⟩ := exists_lt_of_lt_csSup (s := {E | Super E}) ⟨0, super_zero⟩ h
  --> F : ℝ;  lt : E < F;  w : ℝ → ℝ;  δ N : ℝ;  c : Continuous w;  δ0 : 0 < δ;  lo : ∀ (k : ℝ), δ ≤ w k
  --> hi : ∀ (k : ℝ), w k ≤ N;  sup : ∀ (k : ℝ), 0 ≤ dual F w k
  refine ⟨w, δ, N, c, δ0, lo, hi, fun k => (sup k).trans ?_⟩
  --> k : ℝ  ⊢ dual F w k ≤ dual E w k
  unfold dual; /-> ⊢ (k ^ 2 + (primary + secondary) / 2 - F) * w k - hop w k ≤ (k ^ 2 + (primary + secondary) / 2 - E) * w k - hop w k -/ nlinarith [lo k]

lemma claim_of_le (h : E ≤ ground) : Claim E := fun ψ s c =>
  le_of_tendsto (x := 𝓝[<] E) ((tendsto_id.mono_left nhdsWithin_le_nhds).mul_const _)
    (eventually_nhdsWithin_of_forall fun _ lt => (super_of_lt (lt_of_lt_of_le lt h)).claim ψ s c)

theorem ground_state : ∃ u u', Even ground u u' ∧ ∀ x, 0 ≤ u x ∧ u x ≤ 1 ∧ |u' x| ≤ depth := by
  obtain ⟨u, u', h⟩ := exists_even ground
  --> u u' : ℝ → ℝ;  h : Even ground u u'
  have pos := h.nonneg (claim_of_le le_rfl)
  --> pos : ∀ (x : ℝ), 0 ≤ u x
  have le (x) : u x ≤ 1 := by
    by_contra! big
    --> big : 1 < u x  ⊢ False
    obtain ⟨f, M, c, b, d, -⟩ := h.transform (abs_nonneg x)
    --> f : ℝ → ℝ;  M : ℝ;  c : Continuous f;  b : ∀ (k : ℝ), |f k| ≤ M
    --> d : ∀ (k : ℝ), dual ground f k = u |x| - cos (k * |x|)
    have d (k) : u x - 1 ≤ dual ground f k := by rw [d, h.abs]; /-> ⊢ u x - 1 ≤ u x - cos (k * |x|) -/ linarith [cos_le_one (k * |x|)]
    obtain ⟨ε, ε0, small⟩ := exists_pos_mul_lt (sub_pos.2 big) M
    --> ε : ℝ;  ε0 : 0 < ε;  small : M * ε < u x - 1
    have f0 := (super_of_lt (sub_lt_self _ ε0)).nonneg (sub_pos.2 small) b fun k => by
      --> k : ℝ  ⊢ u x - 1 - M * ε ≤ dual (ground - ε) f k
      have := d k
      --> this : u x - 1 ≤ dual ground f k
      unfold dual at *; /-> d✝ : ∀ (k : ℝ), (k ^ 2 + (primary + secondary) / 2 - ground) * f k - hop f k = u |x| - cos (k * |x|);  d : ∀ (k : ℝ), u x - 1 ≤ (k ^ 2 + (primary + secondary) / 2 - ground) * f k - hop f k;  this : u x - 1 ≤ (k ^ 2 + (primary + secondary) / 2 - ground) * f k - hop f k  ⊢ u x - 1 - M * ε ≤ (k ^ 2 + (primary + secondary) / 2 - (ground - ε)) * f k - hop f k -/ nlinarith [(abs_le.1 (b k)).1]
    --> f0 : ∀ (k : ℝ), 0 ≤ f k
    linarith [(super_of c f0 (fun k => (abs_le.1 (b k)).2) d ε0.le (by linarith)).le]
  exact ⟨u, u', h, fun x => ⟨pos x, le x, (h.sol.harnack one_le_depth (Q_le super_zero.le ground_le) pos x).trans
    (mul_le_of_le_one_right (by linarith [one_le_depth]) (le x))⟩⟩

theorem claim_iff : Claim E ↔ E ≤ ground := by
  refine ⟨fun claim => ?_, claim_of_le⟩
  --> claim : Claim E  ⊢ E ≤ ground
  by_contra! lt
  --> lt : ground < E  ⊢ False
  obtain ⟨u, u', h, b⟩ := ground_state
  --> u u' : ℝ → ℝ;  h : Even ground u u';  b : ∀ (x : ℝ), 0 ≤ u x ∧ u x ≤ 1 ∧ |u' x| ≤ depth
  obtain ⟨L, -, big⟩ := h.unbounded claim lt 1
  --> L : ℝ;  big : 1 < u L
  linarith [b L]

lemma bounds {ε lo hi : ℝ} (h : |E - ground| ≤ ε) (a : lo ≤ E - ε) (b : E + ε < hi) : Claim lo ∧ ¬Claim hi := by
  rw [claim_iff, claim_iff, not_le]
  --> ⊢ lo ≤ ground ∧ ground < hi
  constructor <;> linarith [abs_le.1 h]

/-- The counterpart of `ground_state` in momentum space. -/
theorem dual_state {η : ℝ} (η0 : 0 < η) :
    ∃ w : ℝ → ℝ, w 0 = 1 ∧ ∀ k, 0 ≤ w k ∧ w k ≤ 1 ∧ |dual ground w k| ≤ 4 * η := by
  obtain ⟨u, u', h⟩ := exists_even (ground - η)
  --> u u' : ℝ → ℝ;  h : Even (ground - η) u u'
  have lt := sub_lt_self ground η0
  --> lt : ground - η < ground
  obtain ⟨L, L0, big⟩ := h.unbounded (claim_of_le le_rfl) lt 3
  --> L : ℝ;  L0 : 0 ≤ L;  big : 3 < u L
  obtain ⟨f, M, c, b, d, top⟩ := h.transform L0
  --> f : ℝ → ℝ;  M : ℝ;  c : Continuous f;  b : ∀ (k : ℝ), |f k| ≤ M
  --> d : ∀ (k : ℝ), dual (ground - η) f k = u L - cos (k * L);  top : (∀ (x : ℝ), 0 < u x) → f 0 = M
  have b' (k) := (abs_le.1 (b k)).2
  --> b' : ∀ (k : ℝ), f k ≤ M
  have d' (k) : u L - 1 ≤ dual (ground - η) f k := by rw [d]; /-> ⊢ u L - 1 ≤ u L - cos (k * L) -/ linarith [cos_le_one (k * L)]
  have f0 := (super_of_lt lt).nonneg (by linarith) b d'
  --> f0 : ∀ (k : ℝ), 0 ≤ f k
  have large : u L - 1 ≤ 2 * η * M := by
    by_contra! k
    --> k : 2 * η * M < u L - 1  ⊢ False
    linarith [(super_of c f0 b' d' (by linarith) k).le]
  have M0 : 0 < M := by nlinarith
  refine ⟨fun k => f k / M, by simp [top (h.pos (claim_of_le le_rfl) lt), M0.ne'], fun k =>
    ⟨div_nonneg (f0 k) M0.le, (div_le_one M0).2 (b' k), ?_⟩⟩
  --> k : ℝ  ⊢ |dual ground (fun k => f k / M) k| ≤ 4 * η
  rw [show dual ground (fun k => f k / M) k = (dual (ground - η) f k - η * f k) / M by unfold dual hop; /-> ⊢ (k ^ 2 + (primary + secondary) / 2 - ground) * (fun k => f k / M) k - (primary / 4 * ((fun k => f k / M) (k + 2) + (fun k => f k / M) (k - 2)) + secondary / 4 * ((fun k => f k / M) (k + 2 * β) + (fun k => f k / M) (k - 2 * β))) = ((k ^ 2 + (primary + secondary) / 2 - (ground - η)) * f k - (primary / 4 * (f (k + 2) + f (k - 2)) + secondary / 4 * (f (k + 2 * β) + f (k - 2 * β))) - η * f k) / M -/ ring,
    abs_div, abs_of_pos M0, div_le_iff₀ M0, d, abs_le]
  --> ⊢ -(4 * η * M) ≤ u L - cos (k * L) - η * f k ∧ u L - cos (k * L) - η * f k ≤ 4 * η * M
  constructor <;> nlinarith [cos_le_one (k * L), neg_one_le_cos (k * L), f0 k, b' k]

end Lattice1D
end

/-! ## A double series for the solutions across half a cell, and the final Wronskian estimate -/

noncomputable section
namespace Lattice1D
open Real Finset

section Series
open Polynomial

def om : ℝ := 7 * β - 2

/-- One Fourier mode, with polynomial coefficients in `2 - 2 cos y`. -/
def ev (φ ν : ℝ) (e o : ℝ[X]) (y : ℝ) : ℝ :=
  e.eval (2 - 2 * cos y) * cos (ν * y + φ) - sin y * o.eval (2 - 2 * cos y) * sin (ν * y + φ)

def dE (ν : ℝ) (e o : ℝ[X]) : ℝ[X] :=
  o + C 2 * (X * derivative o) - C (1 / 2) * (X * (o + X * derivative o)) + C ν * e
def dO (ν : ℝ) (e o : ℝ[X]) : ℝ[X] := C ν * o - C 2 * derivative e

lemma ev_deriv (φ ν : ℝ) (e o : ℝ[X]) (y : ℝ) :
    HasDerivAt (ev φ ν e o) (ev (φ + π / 2) ν (dE ν e o) (dO ν e o) y) y := by
  have t := ((hasDerivAt_cos y).const_mul 2).const_sub 2
  --> t : HasDerivAt (fun x => 2 - 2 * cos x) (-(2 * -sin y)) y
  have l := ((hasDerivAt_id' y).const_mul ν).add_const φ
  --> l : HasDerivAt (fun x => ν * x + φ) (ν * 1) y
  refine ((((e.hasDerivAt _).comp y t).fun_mul l.cos).fun_sub
    (((hasDerivAt_sin y).fun_mul ((o.hasDerivAt _).comp y t)).fun_mul l.sin)).congr_deriv ?_
  simp only [ev, dE, dO, ← add_assoc, cos_add_pi_div_two, sin_add_pi_div_two, eval_add, eval_sub, eval_mul, eval_C, eval_X,
    Function.comp]
  linear_combination (-2 * (derivative o).eval (2 - 2 * cos y) * sin (ν * y + φ)) * sin_sq_add_cos_sq y

/-- Multiplication by `2 - 2 cos 7y`. -/
def seven (e : ℝ[X]) : ℝ[X] := C 49 * (X ^ 1 * e) - C 196 * (X ^ 2 * e) + C 294 * (X ^ 3 * e) - C 210 * (X ^ 4 * e)
  + C 77 * (X ^ 5 * e) - C 14 * (X ^ 6 * e) + X ^ 7 * e
/-- Multiplication by `4 cos 2y`, and by `4 sin 2y` for each parity. -/
def two (e : ℝ[X]) : ℝ[X] := C 4 * e - C 8 * (X ^ 1 * e) + C 2 * (X ^ 2 * e)
def twoO (o : ℝ[X]) : ℝ[X] := C 8 * (X ^ 1 * o) - C 6 * (X ^ 2 * o) + X ^ 3 * o
def twoE (e : ℝ[X]) : ℝ[X] := C 8 * e - C 4 * (X ^ 1 * e)

def wt (n : ℕ) : ℝ := if n = 0 then 1 / 2 else 1

def resE (E : ℝ) (e o : ℕ → ℝ[X]) (n : ℕ) : ℝ[X] :=
  C (4 / 49) * dE (n * om) (dE (n * om) (e (n + 1)) (o (n + 1))) (dO (n * om) (e (n + 1)) (o (n + 1)))
  + C (secondary / 2 - E) * e (n + 1) + C (primary / 4) * seven (e (n + 1))
  - C (secondary / 16 / wt n) * (two (e n) + two (e (n + 2)) - twoO (o n) + twoO (o (n + 2)))
def resO (E : ℝ) (e o : ℕ → ℝ[X]) (n : ℕ) : ℝ[X] :=
  C (4 / 49) * dO (n * om) (dE (n * om) (e (n + 1)) (o (n + 1))) (dO (n * om) (e (n + 1)) (o (n + 1)))
  + C (secondary / 2 - E) * o (n + 1) + C (primary / 4) * seven (o (n + 1))
  - C (secondary / 16 / wt n) * (two (o n) + two (o (n + 2)) + twoE (e n) - twoE (e (n + 2)))

lemma ev_res (E φ : ℝ) (e o : ℕ → ℝ[X]) (n : ℕ) (y : ℝ) : ev φ (n * om) (resE E e o n) (resO E e o n) y =
    -(4 / 49) * ev (φ + π / 2 + π / 2) (n * om) (dE (n * om) (dE (n * om) (e (n + 1)) (o (n + 1))) (dO (n * om) (e (n + 1)) (o (n + 1))))
      (dO (n * om) (dE (n * om) (e (n + 1)) (o (n + 1))) (dO (n * om) (e (n + 1)) (o (n + 1)))) y
    + (secondary / 2 - E + primary / 4 * (2 - 2 * cos (7 * y))) * ev φ (n * om) (e (n + 1)) (o (n + 1)) y
    - secondary / 4 / wt n * (ev (φ + 2 * y) (n * om) (e n) (o n) y + ev (φ + -(2 * y)) (n * om) (e (n + 2)) (o (n + 2)) y) := by
  have c7 : cos (7 * y) = 64 * cos y ^ 7 - 112 * cos y ^ 5 + 56 * cos y ^ 3 - 7 * cos y := by
    have a := cos_add (2 * (2 * y)) (3 * y); have b := cos_sub (2 * (2 * y)) (3 * y)
    --> a : cos (2 * (2 * y) + 3 * y) = cos (2 * (2 * y)) * cos (3 * y) - sin (2 * (2 * y)) * sin (3 * y)
    --> b : cos (2 * (2 * y) - 3 * y) = cos (2 * (2 * y)) * cos (3 * y) + sin (2 * (2 * y)) * sin (3 * y)
    rw [show 2 * (2 * y) + 3 * y = 7 * y by ring] at a
    --> a : cos (7 * y) = cos (2 * (2 * y)) * cos (3 * y) - sin (2 * (2 * y)) * sin (3 * y)
    rw [show 2 * (2 * y) - 3 * y = y by ring] at b
    --> b : cos y = cos (2 * (2 * y)) * cos (3 * y) + sin (2 * (2 * y)) * sin (3 * y)
    simp only [cos_two_mul, cos_three_mul] at a b
    --> a : cos (7 * y) = (2 * (2 * cos y ^ 2 - 1) ^ 2 - 1) * (4 * cos y ^ 3 - 3 * cos y) - sin (2 * (2 * y)) * sin (3 * y)
    --> b : cos y = (2 * (2 * cos y ^ 2 - 1) ^ 2 - 1) * (4 * cos y ^ 3 - 3 * cos y) + sin (2 * (2 * y)) * sin (3 * y)
    linear_combination a + b
  simp only [ev, resE, resO, seven, two, twoE, twoO, ← add_assoc, cos_add_pi_div_two, sin_add_pi_div_two, eval_add, eval_sub,
    eval_mul, eval_C, eval_X, eval_pow, c7]
  generalize n * om * y + φ = A
  --> A : ℝ  ⊢ (long)
  simp only [cos_add, sin_add, cos_neg, sin_neg, cos_two_mul, sin_two_mul]
  ring_nf
  simp only [sin_sq y]
  ring

/-- The residual of the recurrence for a table whose entry `(14 + j, 1 + n)` belongs to order `j` and mode `n`. -/
def defect (E : ℝ) (T : ℕ → ℕ → ℝ) (j n : ℕ) : ℝ :=
  4 / 49 * (((((j + 1) / 2 : ℕ) : ℝ) ^ 2 + n ^ 2 * om ^ 2) * T (j + 14) (n + 1) - (j + 1) * (j + 2) * T (j + 16) (n + 1)
    - n * om * (if j % 2 = 0 then (j / 2 : ℕ) * T (j + 13) (n + 1) - (2 * j + 2) * T (j + 15) (n + 1) else (2 * j + 2) * T (j + 15) (n + 1)))
  + (secondary / 2 - E) * T (j + 14) (n + 1)
  + primary / 4 * (49 * T (j + 12) (n + 1) - 196 * T (j + 10) (n + 1) + 294 * T (j + 8) (n + 1) - 210 * T (j + 6) (n + 1)
    + 77 * T (j + 4) (n + 1) - 14 * T (j + 2) (n + 1) + T j (n + 1))
  - secondary / 16 / wt n * (4 * (T (j + 14) n + T (j + 14) (n + 2)) - 8 * (T (j + 12) n + T (j + 12) (n + 2))
    + 2 * (T (j + 10) n + T (j + 10) (n + 2))
    + if j % 2 = 0 then -8 * (T (j + 13) n - T (j + 13) (n + 2)) + 6 * (T (j + 11) n - T (j + 11) (n + 2)) - (T (j + 9) n - T (j + 9) (n + 2))
      else 8 * (T (j + 13) n - T (j + 13) (n + 2)) - 4 * (T (j + 11) n - T (j + 11) (n + 2)))

structure Table (T : ℕ → ℕ → ℝ) (M K p : ℕ) : Prop where
  p2 : p < 2
  zero : ∀ i c, i < 14 ∨ 2 * M ≤ i ∨ K ≤ c ∨ c ≤ (i + p) % 2 → T i c = 0
  init : ∀ i c, i < 16 → T i c = if i = 14 + p ∧ c = 1 then 2 else 0

def poly (T : ℕ → ℕ → ℝ) (M e c : ℕ) : ℝ[X] := ∑ m ∈ range M, C (T (2 * m + e + 14) c) * X ^ m

variable {T : ℕ → ℕ → ℝ} {M K p : ℕ}

lemma Table.coeff (h : Table T M K p) (e c m : ℕ) : (poly T M e c).coeff m = T (2 * m + (e + 14)) c := by
  simp [poly, coeff_X_pow, add_assoc]
  --> ⊢ M ≤ m → 0 = T (2 * m + (e + 14)) c
  intro; rw [h.zero]; /-> a✝ : M ≤ m  ⊢ 2 * m + (e + 14) < 14 ∨ 2 * M ≤ 2 * m + (e + 14) ∨ K ≤ c ∨ c ≤ (2 * m + (e + 14) + p) % 2 -/ omega

lemma Table.shift (h : Table T M K p) (e c m r : ℕ) (he : e < 2) (hr : r ≤ 7) :
    (X ^ r * poly T M e c).coeff m = T (2 * m + (e + 14 - 2 * r)) c := by
  rw [coeff_X_pow_mul']
  --> ⊢ (if r ≤ m then (poly T M e c).coeff (m - r) else 0) = T (2 * m + (e + 14 - 2 * r)) c
  split_ifs
  --> h✝ : r ≤ m  ⊢ (poly T M e c).coeff (m - r) = T (2 * m + (e + 14 - 2 * r)) c
  · rw [h.coeff]; congr 1; /-> ⊢ 2 * (m - r) + (e + 14) = 2 * m + (e + 14 - 2 * r) -/ omega
  --> h✝ : ¬r ≤ m  ⊢ 0 = T (2 * m + (e + 14 - 2 * r)) c
  · rw [h.zero]; /-> ⊢ 2 * m + (e + 14 - 2 * r) < 14 ∨ 2 * M ≤ 2 * m + (e + 14 - 2 * r) ∨ K ≤ c ∨ c ≤ (2 * m + (e + 14 - 2 * r) + p) % 2 -/ omega

lemma coeff_euler (o : ℝ[X]) (m : ℕ) : (X * derivative o).coeff m = m * o.coeff m := by
  cases m <;> simp [coeff_X_mul, coeff_derivative]; ring

lemma coeff_dE (ν : ℝ) (e o : ℝ[X]) (m : ℕ) :
    (dE ν e o).coeff m = (2 * m + 1) * o.coeff m - m / 2 * o.coeff (m - 1) + ν * e.coeff m := by
  simp only [dE, coeff_add, coeff_sub, coeff_C_mul, coeff_euler]
  --> ⊢ o.coeff m + 2 * (↑m * o.coeff m) - 1 / 2 * (X * (o + X * derivative o)).coeff m + ν * e.coeff m = …
  cases m
  --> ⊢ o.coeff 0 + 2 * (↑0 * o.coeff 0) - 1 / 2 * (X * (o + X * derivative o)).coeff 0 + ν * e.coeff 0 = (2 * ↑0 + 1) * o.coeff 0 - ↑0 / 2 * o.coeff (0 - 1) + ν * e.coeff 0
  · simp
  --> ⊢ o.coeff (n✝ + 1) + 2 * (↑(n✝ + 1) * o.coeff (n✝ + 1)) - 1 / 2 * (X * (o + X * derivative o)).coeff (n✝ + 1) + ν * e.coeff (n✝ + 1) = (2 * ↑(n✝ + 1) + 1) * o.coeff (n✝ + 1) - ↑(n✝ + 1) / 2 * o.coeff (n✝ + 1 - 1) + ν * e.coeff (n✝ + 1)
  · rw [coeff_X_mul, coeff_add, coeff_euler]; simp; /-> ⊢ o.coeff (n✝ + 1) + 2 * ((↑n✝ + 1) * o.coeff (n✝ + 1)) - 2⁻¹ * (o.coeff n✝ + ↑n✝ * o.coeff n✝) = (2 * (↑n✝ + 1) + 1) * o.coeff (n✝ + 1) - (↑n✝ + 1) / 2 * o.coeff n✝ -/ ring

lemma coeff_dO (ν : ℝ) (e o : ℝ[X]) (m : ℕ) : (dO ν e o).coeff m = ν * o.coeff m - 2 * (e.coeff (m + 1) * (m + 1)) := by
  simp only [dO, coeff_sub, coeff_C_mul, coeff_derivative]

lemma Table.res (h : Table T M K p) (E : ℝ) (n m : ℕ) :
    (resE E (poly T M 0) (poly T M 1) n).coeff m = defect E T (2 * m) n ∧
    (resO E (poly T M 0) (poly T M 1) n).coeff m = defect E T (2 * m + 1) n := by
  simp (disch := omega) only [resE, resO, seven, two, twoE, twoO, coeff_add, coeff_sub, coeff_C_mul, coeff_dE, coeff_dO, h.shift, h.coeff,
    defect, if_pos, if_neg, show (2 * m + 1) / 2 = m by omega, show (2 * m + 1 + 1) / 2 = m + 1 by omega, show 2 * m / 2 = m by omega]
  cases m <;> constructor <;> (norm_num [mul_add, add_assoc]; ring_nf)

def node (i : ℕ) : ℝ := i * (π / 2)
def tEdge : ℝ := 2 - 2 * cos (π / 7)

/-- The potential minus `E`, as seen from the middle of a cell where the second wave has phase `θ`. -/
def cellQ (E θ x : ℝ) : ℝ := (primary + secondary) / 2 - primary / 2 * cos (2 * x) - secondary / 2 * cos (2 * β * x + θ) - E

lemma cellQ_le {E : ℝ} (h0 : 0 ≤ E) (h1 : E ≤ depth) (θ x : ℝ) : |cellQ E θ x| ≤ depth := by
  have := primary_pos; have := secondary_nonneg
  --> this✝ : 0 < primary;  this : 0 ≤ secondary
  unfold depth cellQ at *
  --> h1 : E ≤ primary + secondary + 1
  --> ⊢ |(primary + secondary) / 2 - primary / 2 * cos (2 * x) - secondary / 2 * cos (2 * β * x + θ) - E| ≤ primary + secondary + 1
  rw [abs_le]; constructor <;>
    nlinarith [cos_le_one (2 * x), neg_one_le_cos (2 * x), cos_le_one (2 * β * x + θ), neg_one_le_cos (2 * β * x + θ)]

lemma sum_pairs (f : ℕ → ℝ) (M : ℕ) : ∑ j ∈ range (2 * M), f j = ∑ m ∈ range M, (f (2 * m) + f (2 * m + 1)) := by
  induction M with
  | zero => simp
  | succ M ih => rw [mul_add, sum_range_succ, sum_range_succ, sum_range_succ, ih, add_assoc]

lemma Table.hops (h : Table T M K p) (θ y : ℝ) :
    ∑ n ∈ range K, (ev (n * θ - p * (π / 2) + 2 * y) (n * om) (poly T M 0 n) (poly T M 1 n) y
      + ev (n * θ - p * (π / 2) + -(2 * y)) (n * om) (poly T M 0 (n + 2)) (poly T M 1 (n + 2)) y
      - wt n * (2 * cos (om * y + θ + 2 * y) * ev (n * θ - p * (π / 2)) (n * om) (poly T M 0 (n + 1)) (poly T M 1 (n + 1)) y)) = 0 := by
  have z (e c) (hc : K ≤ c ∨ c ≤ (e + p) % 2) : poly T M e c = 0 := by
    ext m; rw [h.coeff, h.zero]; simp; /-> m : ℕ  ⊢ 2 * m + (e + 14) < 14 ∨ 2 * M ≤ 2 * m + (e + 14) ∨ K ≤ c ∨ c ≤ (2 * m + (e + 14) + p) % 2 -/ omega
  let W (c : ℕ) (A : ℝ) := (poly T M 0 c).eval (2 - 2 * cos y) * cos A - sin y * (poly T M 1 c).eval (2 - 2 * cos y) * sin A
  let up (n : ℕ) := W n (n * om * y + (n * θ - p * (π / 2) + 2 * y))
  let dn (n : ℕ) := W (n + 1) (n * om * y + (n * θ - p * (π / 2)) - (om * y + θ + 2 * y))
  have up1 (n : ℕ) : up (n + 1) = W (n + 1) (n * om * y + (n * θ - p * (π / 2)) + (om * y + θ + 2 * y)) := by
    simp only [up]; congr 1; push_cast; /-> ⊢ (↑n + 1) * om * y + ((↑n + 1) * θ - ↑p * (π / 2) + 2 * y) = … + (om * y + θ + 2 * y) -/ ring
  rw [sum_congr rfl (g := fun n => up n + dn (n + 1) - wt n * (up (n + 1) + dn n)) fun n _ => by
    --> n : ℕ;  x✝ : n ∈ range K  ⊢ … - … = up n + dn (n + 1) - wt n * (up (n + 1) + dn n)
    congr 2
    --> ⊢ ev (↑n * θ - ↑p * (π / 2) + -(2 * y)) (↑n * om) (poly T M 0 (n + 2)) (poly T M 1 (n + 2)) y = dn (n + 1)
    · show W _ _ = W _ _; congr 1; push_cast; /-> ⊢ ↑n * om * y + (↑n * θ - ↑p * (π / 2) + -(2 * y)) = (↑n + 1) * om * y + ((↑n + 1) * θ - ↑p * (π / 2)) - (om * y + θ + 2 * y) -/ ring
    --> ⊢ 2 * cos (om * y + θ + 2 * y) * … = up (n + 1) + dn n
    · simp only [up1, dn, W, ev]
      generalize n * om * y + (n * θ - p * (π / 2)) = A, om * y + θ + 2 * y = B
      --> A B : ℝ
      --> ⊢ 2 * cos B * (eval (2 - 2 * cos y) (poly T M 0 (n + 1)) * cos A - sin y * eval (2 - 2 * cos y) (poly T M 1 (n + 1)) * sin A) = eval (2 - 2 * cos y) (poly T M 0 (n + 1)) * cos (A + B) - sin y * eval (2 - 2 * cos y) (poly T M 1 (n + 1)) * sin (A + B) + (eval (2 - 2 * cos y) (poly T M 0 (n + 1)) * cos (A - B) - sin y * eval (2 - 2 * cos y) (poly T M 1 (n + 1)) * sin (A - B))
      simp only [cos_add, cos_sub, sin_add, sin_sub]; /-> ⊢ … = … * (cos A * cos B - sin A * sin B) - … * (sin A * cos B + cos A * sin B) + (… * (cos A * cos B + sin A * sin B) - … * (sin A * cos B - cos A * sin B)) -/ ring]
  --> ⊢ ∑ n ∈ range K, (up n + dn (n + 1) - wt n * (up (n + 1) + dn n)) = 0
  have key (k) : ∑ n ∈ range (k + 1), (up n + dn (n + 1) - wt n * (up (n + 1) + dn n)) = dn (k + 1) - up (k + 1) := by
    induction k with
    | zero =>
      --> ⊢ ∑ n ∈ range (0 + 1), (up n + dn (n + 1) - wt n * (up (n + 1) + dn n)) = dn (0 + 1) - up (0 + 1)
      have a : up 0 = 0 := by simp [up, W, z]
      have b : up (0 + 1) = dn 0 := by
        simp only [up1, dn, W]
        generalize om * y + θ + 2 * y = B
        --> B : ℝ
        --> ⊢ eval (2 - 2 * cos y) (poly T M 0 (0 + 1)) * cos (↑0 * om * y + (↑0 * θ - ↑p * (π / 2)) + B) - sin y * eval (2 - 2 * cos y) (poly T M 1 (0 + 1)) * sin (↑0 * om * y + (↑0 * θ - ↑p * (π / 2)) + B) = eval (2 - 2 * cos y) (poly T M 0 (0 + 1)) * cos (↑0 * om * y + (↑0 * θ - ↑p * (π / 2)) - B) - sin y * eval (2 - 2 * cos y) (poly T M 1 (0 + 1)) * sin (↑0 * om * y + (↑0 * θ - ↑p * (π / 2)) - B)
        have := h.p2
        --> this : p < 2
        interval_cases p
        --> h : Table T M K 0;  z : ∀ (e c : ℕ), K ≤ c ∨ c ≤ (e + 0) % 2 → poly T M e c = 0
        --> up1 : ∀ (n : ℕ), up (n + 1) = W (n + 1) (↑n * om * y + (↑n * θ - ↑0 * (π / 2)) + (om * y + θ + 2 * y))
        --> this : 0 < 2
        --> ⊢ … * cos (↑0 * om * y + (↑0 * θ - ↑0 * (π / 2)) + B) - … * sin (↑0 * om * y + (↑0 * θ - ↑0 * (π / 2)) + B) = … * cos (↑0 * om * y + (↑0 * θ - ↑0 * (π / 2)) - B) - … * sin (↑0 * om * y + (↑0 * θ - ↑0 * (π / 2)) - B)
        · simp [z 1 1]
        --> h : Table T M K 1;  z : ∀ (e c : ℕ), K ≤ c ∨ c ≤ (e + 1) % 2 → poly T M e c = 0
        --> up1 : ∀ (n : ℕ), up (n + 1) = W (n + 1) (↑n * om * y + (↑n * θ - ↑1 * (π / 2)) + (om * y + θ + 2 * y))
        --> this : 1 < 2
        --> ⊢ … * cos (↑0 * om * y + (↑0 * θ - ↑1 * (π / 2)) + B) - … * sin (↑0 * om * y + (↑0 * θ - ↑1 * (π / 2)) + B) = … * cos (↑0 * om * y + (↑0 * θ - ↑1 * (π / 2)) - B) - … * sin (↑0 * om * y + (↑0 * θ - ↑1 * (π / 2)) - B)
        · simp [z 0 1, sin_add, sin_sub]
      simp [wt, a, ← b]; /-> ⊢ 2⁻¹ * (up 1 + up 1) = up 1 -/ ring
    --> ih : ∑ n ∈ range (k + 1), (up n + dn (n + 1) - wt n * (up (n + 1) + dn n)) = dn (k + 1) - up (k + 1)
    --> ⊢ ∑ n ∈ range (k + 1 + 1), (up n + dn (n + 1) - wt n * (up (n + 1) + dn n)) = dn (k + 1 + 1) - up (k + 1 + 1)
    | succ k ih => rw [sum_range_succ, ih]; simp [wt]; /-> ⊢ dn (k + 1) - up (k + 1) + (up (k + 1) + dn (k + 1 + 1) - (up (k + 1 + 1) + dn (k + 1))) = dn (k + 1 + 1) - up (k + 1 + 1) -/ ring
  cases K with
  --> h : Table T M 0 p;  z : ∀ (e c : ℕ), 0 ≤ c ∨ c ≤ (e + p) % 2 → poly T M e c = 0
  --> ⊢ ∑ n ∈ range 0, (up n + dn (n + 1) - wt n * (up (n + 1) + dn n)) = 0
  | zero => simp
  --> k : ℕ;  h : Table T M (k + 1) p;  z : ∀ (e c : ℕ), k + 1 ≤ c ∨ c ≤ (e + p) % 2 → poly T M e c = 0
  --> ⊢ ∑ n ∈ range (k + 1), (up n + dn (n + 1) - wt n * (up (n + 1) + dn n)) = 0
  | succ k => rw [key]; /-> ⊢ dn (k + 1) - up (k + 1) = 0 -/ simp [up, dn, W, z]

def base (j : ℕ) : ℝ := tEdge ^ (j / 2) * sin (π / 7) ^ (j % 2)
def base' (j : ℕ) : ℝ := j * base (j - 1) - (j % 2 * (j + 1) : ℕ) / 4 * base (j + 1)
def colSum (T : ℕ → ℕ → ℝ) (M : ℕ) (b : ℕ → ℝ) (e n : ℕ) : ℝ := ∑ m ∈ range M, T (2 * m + e + 14) (n + 1) * b (2 * m + e)

lemma ev_edge (φ ν : ℝ) (n : ℕ) :
    ev φ ν (poly T M 0 (n + 1)) (poly T M 1 (n + 1)) (π / 7) =
      colSum T M base 0 n * cos (ν * (π / 7) + φ) - colSum T M base 1 n * sin (ν * (π / 7) + φ) ∧
    ev (φ + π / 2) ν (dE ν (poly T M 0 (n + 1)) (poly T M 1 (n + 1))) (dO ν (poly T M 0 (n + 1)) (poly T M 1 (n + 1))) (π / 7) =
      (colSum T M base' 0 n - ν * colSum T M base 1 n) * cos (ν * (π / 7) + φ)
      - (colSum T M base' 1 n + ν * colSum T M base 0 n) * sin (ν * (π / 7) + φ) := by
  have b0 (m) : base (2 * m) = tEdge ^ m := by simp [base]
  have b1 (m) : base (2 * m + 1) = tEdge ^ m * sin (π / 7) := by simp [base, show (2 * m + 1) / 2 = m by omega]
  have a : colSum T M base 0 n = (poly T M 0 (n + 1)).eval tEdge := by simp [colSum, poly, eval_finsetSum, b0]
  have b : colSum T M base 1 n = (poly T M 1 (n + 1)).eval tEdge * sin (π / 7) := by
    simp [colSum, poly, eval_finsetSum, b1, sum_mul, mul_assoc]
  have c : colSum T M base' 0 n = 2 * sin (π / 7) * (derivative (poly T M 0 (n + 1))).eval tEdge := by
    simp only [colSum, poly, derivative_sum, eval_finsetSum, mul_sum]
    --> ⊢ ∑ m ∈ range M, T (2 * m + 0 + 14) (n + 1) * base' (2 * m + 0) = ∑ i ∈ range M, 2 * sin (π / 7) * eval tEdge (derivative (C (T (2 * i + 0 + 14) (n + 1)) * X ^ i))
    refine sum_congr rfl fun m _ => ?_
    --> m : ℕ;  x✝ : m ∈ range M
    --> ⊢ … = 2 * sin (π / 7) * eval tEdge (derivative (C (T (2 * m + 0 + 14) (n + 1)) * X ^ m))
    rcases m with _ | m
    --> x✝ : 0 ∈ range M
    --> ⊢ T (2 * 0 + 0 + 14) (n + 1) * base' (2 * 0 + 0) = 2 * sin (π / 7) * eval tEdge (derivative (C (T (2 * 0 + 0 + 14) (n + 1)) * X ^ 0))
    · simp [base']
    --> x✝ : m + 1 ∈ range M
    --> ⊢ T (2 * (m + 1) + 0 + 14) (n + 1) * base' (2 * (m + 1) + 0) = 2 * sin (π / 7) * eval tEdge (derivative (C (T (2 * (m + 1) + 0 + 14) (n + 1)) * X ^ (m + 1)))
    · simp [base', show 2 * (m + 1) - 1 = 2 * m + 1 by omega, b1]; /-> ⊢ T (2 * (m + 1) + 14) (n + 1) * (2 * (↑m + 1) * (tEdge ^ m * sin (π / 7))) = 2 * sin (π / 7) * (T (2 * (m + 1) + 14) (n + 1) * ((↑m + 1) * tEdge ^ m)) -/ ring
  have d : colSum T M base' 1 n = (1 - tEdge / 2) * (poly T M 1 (n + 1)).eval tEdge
      + (2 * tEdge - tEdge ^ 2 / 2) * (derivative (poly T M 1 (n + 1))).eval tEdge := by
    simp only [colSum, poly, derivative_sum, eval_finsetSum, mul_sum, ← sum_add_distrib]
    --> ⊢ ∑ m ∈ range M, T (2 * m + 1 + 14) (n + 1) * base' (2 * m + 1) = ∑ x ∈ range M, ((1 - tEdge / 2) * eval tEdge (C (T (2 * x + 1 + 14) (n + 1)) * X ^ x) + (2 * tEdge - tEdge ^ 2 / 2) * eval tEdge (derivative (C (T (2 * x + 1 + 14) (n + 1)) * X ^ x)))
    refine sum_congr rfl fun m _ => ?_
    --> m : ℕ;  x✝ : m ∈ range M
    --> ⊢ … = (1 - tEdge / 2) * eval tEdge (C (T (2 * m + 1 + 14) (n + 1)) * X ^ m) + (2 * tEdge - tEdge ^ 2 / 2) * eval tEdge (derivative (C (T (2 * m + 1 + 14) (n + 1)) * X ^ m))
    rw [base', Nat.add_sub_cancel, show 2 * m + 1 + 1 = 2 * (m + 1) by ring, b0, b0]
    --> ⊢ T (2 * m + 1 + 14) (n + 1) * (↑(2 * m + 1) * tEdge ^ m - ↑((2 * m + 1) % 2 * (2 * (m + 1))) / 4 * tEdge ^ (m + 1)) = …
    rcases m with _ | m <;> simp <;> ring
  simp only [a, b, c, d, tEdge, ev, dE, dO, ← add_assoc, cos_add_pi_div_two, sin_add_pi_div_two, eval_add, eval_sub, eval_mul,
    eval_C, eval_X]
  constructor <;> ring

theorem Table.near (h : Table T M K p) {E θ : ℝ} (h0 : 0 ≤ E) (h1 : E ≤ depth) {B : ℕ → ℕ → ℝ} (B0 : ∀ j n, 0 ≤ B j n)
    (hB : ∀ j n, (j + p) % 2 ≤ n → |defect E T j n| ≤ B j n) {u u' : ℝ → ℝ} (s : Sol (cellQ E θ) u u')
    (u0 : u 0 = 1 - p) (u1 : u' 0 = 2 / 7 * p) {ε : ℝ} (hε : ∑ n ∈ range K, ∑ j ∈ range (2 * M), B j n * tEdge ^ (j / 2) ≤ ε) :
    let A (n : ℕ) := n * om * (π / 7) + (n * θ - p * (π / 2))
    |∑ n ∈ range K, wt n * (colSum T M base 0 n * cos (A n) - colSum T M base 1 n * sin (A n)) - u (π / 2)| ≤ ε * exp (depth * (π / 2)) ∧
    |(∑ n ∈ range K, wt n * ((colSum T M base' 0 n - n * om * colSum T M base 1 n) * cos (A n)
      - (colSum T M base' 1 n + n * om * colSum T M base 0 n) * sin (A n))) * (2 / 7) - u' (π / 2)| ≤ ε * exp (depth * (π / 2)) := by
  intro A
  --> A : ℕ → ℝ
  --> ⊢ |∑ n ∈ range K, wt n * (colSum T M base 0 n * cos (A n) - colSum T M base 1 n * sin (A n)) - u (π / 2)| ≤ ε * rexp (depth * (π / 2)) ∧ |(∑ n ∈ range K, wt n * ((colSum T M base' 0 n - ↑n * om * colSum T M base 1 n) * cos (A n) - (colSum T M base' 1 n + ↑n * om * colSum T M base 0 n) * sin (A n))) * (2 / 7) - u' (π / 2)| ≤ ε * rexp (depth * (π / 2))
  have p2 := h.p2
  --> p2 : p < 2
  have D (φ : ℕ → ℝ) (e o : ℕ → ℝ[X]) (x : ℝ) : HasDerivAt (fun x => ∑ n ∈ range K, wt n * ev (φ n) (n * om) (e n) (o n) (x * (2 / 7)))
      ((∑ n ∈ range K, wt n * ev (φ n + π / 2) (n * om) (dE (n * om) (e n) (o n)) (dO (n * om) (e n) (o n)) (x * (2 / 7))) * (2 / 7)) x :=
    (HasDerivAt.fun_sum fun n _ => (ev_deriv _ _ _ _ _).const_mul (wt n)).comp x (hasDerivAt_mul_const _)
  have K0 : 0 < K := by
    by_contra k
    --> k : ¬0 < K  ⊢ False
    have := h.init (14 + p) 1 (by omega)
    --> this : T (14 + p) 1 = if 14 + p = 14 + p ∧ 1 = 1 then 2 else 0
    rw [h.zero _ _ (by omega)] at this; /-> this : 0 = if 14 + p = 14 + p ∧ 1 = 1 then 2 else 0 -/ simp at this
  have := s.near one_le_depth (cellQ_le h0 h1 θ) (ε := ε) pi_div_two_pos.le
    (D (fun n => n * θ - p * (π / 2)) (fun n => poly T M 0 (n + 1)) fun n => poly T M 1 (n + 1))
    (fun x => (D _ _ _ x).mul_const _) ?_ ?_ ?_
  --> this : |∑ n ∈ range K, wt n * ev (↑n * θ - ↑p * (π / 2)) (↑n * om) (poly T M 0 (n + 1)) (poly T M 1 (n + 1)) (π / 2 * (2 / 7)) - u (π / 2)| ≤ ε * rexp (depth * (π / 2)) ∧ |(∑ n ∈ range K, wt n * ev (↑n * θ - ↑p * (π / 2) + π / 2) (↑n * om) (dE (↑n * om) (poly T M 0 (n + 1)) (poly T M 1 (n + 1))) (dO (↑n * om) (poly T M 0 (n + 1)) (poly T M 1 (n + 1))) (π / 2 * (2 / 7))) * (2 / 7) - u' (π / 2)| ≤ ε * rexp (depth * (π / 2))
  · simpa only [show π / 2 * (2 / 7) = π / 7 by ring, ev_edge] using this
  --> ⊢ ∑ n ∈ range K, wt n * ev (↑n * θ - ↑p * (π / 2)) (↑n * om) (poly T M 0 (n + 1)) (poly T M 1 (n + 1)) (0 * (2 / 7)) = u 0
  · rw [sum_eq_single_of_mem 0 (mem_range.2 K0), u0]
    --> ⊢ wt 0 * ev (↑0 * θ - ↑p * (π / 2)) (↑0 * om) (poly T M 0 (0 + 1)) (poly T M 1 (0 + 1)) (0 * (2 / 7)) = 1 - ↑p
    · interval_cases p <;> simp [ev, ← coeff_zero_eq_eval_zero, h.coeff, h.init, wt]
    --> ⊢ ∀ b ∈ range K, b ≠ 0 → wt b * ev (↑b * θ - ↑p * (π / 2)) (↑b * om) (poly T M 0 (b + 1)) (poly T M 1 (b + 1)) (0 * (2 / 7)) = 0
    · intro n _ n0; /-> n : ℕ;  a✝ : n ∈ range K;  n0 : n ≠ 0  ⊢ wt n * ev (↑n * θ - ↑p * (π / 2)) (↑n * om) (poly T M 0 (n + 1)) (poly T M 1 (n + 1)) (0 * (2 / 7)) = 0 -/ simp [ev, ← coeff_zero_eq_eval_zero, h.coeff, h.init, n0]
  --> ⊢ (∑ n ∈ range K, wt n * ev (↑n * θ - ↑p * (π / 2) + π / 2) (↑n * om) (dE (↑n * om) (poly T M 0 (n + 1)) (poly T M 1 (n + 1))) (dO (↑n * om) (poly T M 0 (n + 1)) (poly T M 1 (n + 1))) (0 * (2 / 7))) * (2 / 7) = u' 0
  · rw [sum_eq_single_of_mem 0 (mem_range.2 K0), u1]
    --> ⊢ wt 0 * ev (↑0 * θ - ↑p * (π / 2) + π / 2) (↑0 * om) (dE (↑0 * om) (poly T M 0 (0 + 1)) (poly T M 1 (0 + 1))) (dO (↑0 * om) (poly T M 0 (0 + 1)) (poly T M 1 (0 + 1))) (0 * (2 / 7)) * (2 / 7) = 2 / 7 * ↑p
    · interval_cases p <;> simp [ev, ← coeff_zero_eq_eval_zero, coeff_dE, h.coeff, h.init, wt]
    --> ⊢ ∀ b ∈ range K, b ≠ 0 → wt b * ev (↑b * θ - ↑p * (π / 2) + π / 2) (↑b * om) (dE (↑b * om) (poly T M 0 (b + 1)) (poly T M 1 (b + 1))) (dO (↑b * om) (poly T M 0 (b + 1)) (poly T M 1 (b + 1))) (0 * (2 / 7)) = 0
    · intro n _ n0; /-> n : ℕ;  a✝ : n ∈ range K;  n0 : n ≠ 0  ⊢ wt n * ev (↑n * θ - ↑p * (π / 2) + π / 2) (↑n * om) (dE (↑n * om) (poly T M 0 (n + 1)) (poly T M 1 (n + 1))) (dO (↑n * om) (poly T M 0 (n + 1)) (poly T M 1 (n + 1))) (0 * (2 / 7)) = 0 -/ simp [ev, ← coeff_zero_eq_eval_zero, coeff_dE, h.coeff, h.init, n0]
  intro x hx
  --> x : ℝ;  hx : x ∈ Set.Icc 0 (π / 2)  ⊢ (long)
  obtain ⟨y, hy⟩ : ∃ y, x * (2 / 7) = y := ⟨_, rfl⟩
  have t0 : 0 ≤ 2 - 2 * cos y := by linarith [cos_le_one y]
  have t1 : 2 - 2 * cos y ≤ tEdge := by
    have := cos_le_cos_of_nonneg_of_le_pi (x := y) (y := π / 7) (by linarith [hx.1]) (by linarith [pi_pos]) (by linarith [hx.2])
    --> this : cos (π / 7) ≤ cos y
    unfold tEdge; /-> ⊢ 2 - 2 * cos y ≤ 2 - 2 * cos (π / 7) -/ linarith
  have t2 := t0.trans t1
  --> t2 : 0 ≤ tEdge  ⊢ (long)
  have bound (R : ℝ[X]) (e n : ℕ) (c : ℝ) (hR : ∀ m, R.coeff m = defect E T (2 * m + e) n) (c1 : |c| ≤ 1) (c0 : n < (e + p) % 2 → c = 0) :
      |R.eval (2 - 2 * cos y) * c| ≤ ∑ m ∈ range M, B (2 * m + e) n * tEdge ^ m := by
    by_cases k : n < (e + p) % 2
    --> k : n < (e + p) % 2
    · simpa [c0 k] using sum_nonneg fun m _ => mul_nonneg (B0 (2 * m + e) n) (pow_nonneg t2 m)
    --> k : ¬n < (e + p) % 2
    have : R = ∑ m ∈ range M, C (defect E T (2 * m + e) n) * X ^ m := by
      ext m
      --> m : ℕ  ⊢ R.coeff m = (∑ m ∈ range M, C (defect E T (2 * m + e) n) * X ^ m).coeff m
      simp [hR, coeff_X_pow]
      --> ⊢ M ≤ m → defect E T (2 * m + e) n = 0
      intro; /-> a✝ : M ≤ m -/ simp (disch := omega) [defect, h.zero]
    rw [abs_mul, this, eval_finsetSum]
    --> ⊢ |∑ i ∈ range M, eval (2 - 2 * cos y) (C (defect E T (2 * i + e) n) * X ^ i)| * |c| ≤ …
    refine (mul_le_of_le_one_right (abs_nonneg _) c1).trans ((abs_sum_le_sum_abs _ _).trans (sum_le_sum fun m _ => ?_))
    --> m : ℕ;  x✝ : m ∈ range M
    --> ⊢ |eval (2 - 2 * cos y) (C (defect E T (2 * m + e) n) * X ^ m)| ≤ B (2 * m + e) n * tEdge ^ m
    simp only [eval_mul, eval_C, eval_pow, eval_X, abs_mul, abs_pow, abs_of_nonneg t0]
    --> ⊢ |defect E T (2 * m + e) n| * (2 - 2 * cos y) ^ m ≤ B (2 * m + e) n * tEdge ^ m
    exact mul_le_mul (hB _ _ (by omega)) (by gcongr) (by positivity) (B0 _ _)
  calc _ = |∑ n ∈ range K, wt n * ev (n * θ - p * (π / 2)) (n * om) (resE E (poly T M 0) (poly T M 1) n) (resO E (poly T M 0) (poly T M 1) n) y| := by
        rw [abs_sub_comm]; congr 1
        --> ⊢ … - (∑ n ∈ range K, wt n * ev (↑n * θ - ↑p * (π / 2) + π / 2 + π / 2) (↑n * om) (dE (↑n * om) (dE (↑n * om) (poly T M 0 (n + 1)) (poly T M 1 (n + 1))) (dO (↑n * om) (poly T M 0 (n + 1)) (poly T M 1 (n + 1)))) (dO (↑n * om) (dE (↑n * om) (poly T M 0 (n + 1)) (poly T M 1 (n + 1))) (dO (↑n * om) (poly T M 0 (n + 1)) (poly T M 1 (n + 1)))) (x * (2 / 7))) * (2 / 7) * (2 / 7) = …
        rw [← sub_eq_zero, ← mul_zero (secondary / 4), ← h.hops θ y, hy, cellQ, show 2 * x = 7 * y by linarith,
          show 2 * β * x + θ = om * y + θ + 2 * y by rw [← hy, om]; /-> ⊢ 2 * β * x + θ = (7 * β - 2) * (x * (2 / 7)) + θ + 2 * (x * (2 / 7)) -/ ring]
        simp only [mul_sum, sum_mul, ← sum_sub_distrib, ev_res]
        refine sum_congr rfl fun n _ => ?_
        --> n : ℕ;  x✝ : n ∈ range K  ⊢ (long)
        generalize n * θ - p * (π / 2) = φ, cos (om * y + θ + 2 * y) = c
        --> φ c : ℝ  ⊢ (long)
        unfold wt; split_ifs <;> ring
    _ ≤ _ := by
      refine (abs_sum_le_sum_abs _ _).trans (le_trans (sum_le_sum fun n _ => ?_) hε)
      --> n : ℕ;  x✝ : n ∈ range K  ⊢ |…| ≤ ∑ j ∈ range (2 * M), B j n * tEdge ^ (j / 2)
      rw [abs_mul, sum_pairs, sum_add_distrib, ev, mul_comm (sin y), mul_assoc _ (sin y)]
      --> ⊢ |wt n| * |eval (2 - 2 * cos y) … * cos (↑n * om * y + (↑n * θ - ↑p * (π / 2))) - eval (2 - 2 * cos y) … * (sin y * sin (↑n * om * y + (↑n * θ - ↑p * (π / 2))))| ≤ ∑ x ∈ range M, B (2 * x) n * tEdge ^ (2 * x / 2) + ∑ x ∈ range M, B (2 * x + 1) n * tEdge ^ ((2 * x + 1) / 2)
      refine (mul_le_of_le_one_left (abs_nonneg _) (by unfold wt; split_ifs <;> norm_num)).trans ((abs_sub _ _).trans ?_)
      --> ⊢ |…| + |…| ≤ …
      simp only [show ∀ m, (2 * m + 1) / 2 = m by omega, show ∀ m, 2 * m / 2 = m by omega]
      --> ⊢ … ≤ ∑ x ∈ range M, B (2 * x) n * tEdge ^ x + ∑ x ∈ range M, B (2 * x + 1) n * tEdge ^ x
      refine add_le_add (bound _ 0 n _ (fun m => (h.res E n m).1) (abs_cos_le_one _) fun k => ?_)
        (bound _ 1 n _ (fun m => (h.res E n m).2) (by rw [abs_mul]; exact mul_le_one₀ (abs_sin_le_one _) (abs_nonneg _) (abs_sin_le_one _)) fun k => ?_)
      --> k : n < (0 + p) % 2  ⊢ cos (↑n * om * y + (↑n * θ - ↑p * (π / 2))) = 0
      · obtain ⟨rfl, rfl⟩ : n = 0 ∧ p = 1 := by omega
        --> ⊢ cos (↑0 * om * y + (↑0 * θ - ↑1 * (π / 2))) = 0
        simp
      --> k : n < (1 + p) % 2  ⊢ sin y * sin (↑n * om * y + (↑n * θ - ↑p * (π / 2))) = 0
      · obtain ⟨rfl, rfl⟩ : n = 0 ∧ p = 0 := by omega
        --> ⊢ sin y * sin (↑0 * om * y + (↑0 * θ - ↑0 * (π / 2))) = 0
        simp

end Series

variable {E : ℝ} {φ φ' : ℝ → ℝ}

lemma Sol.cell (s : Sol (Q E) φ φ') (j : ℕ) {σ : ℝ} (hσ : σ = 1 ∨ σ = -1) :
    Sol (cellQ E (σ * (2 * β * (j * π)))) (fun x => φ (j * π + σ * x)) fun x => σ * φ' (j * π + σ * x) := by
  refine s.move _ _ (by grind) fun x => ?_
  --> x : ℝ  ⊢ cellQ E (σ * (2 * β * (↑j * π))) x = Q E (↑j * π + σ * x)
  rw [Q, potential_eq, cellQ, show 2 * (j * π + σ * x) = σ * (2 * x) + j * (2 * π) by ring, cos_add_nat_mul_two_pi,
    show 2 * β * (j * π + σ * x) = σ * (2 * β * x + σ * (2 * β * (j * π))) by grind]
  --> ⊢ (primary + secondary) / 2 - primary / 2 * cos (2 * x) - secondary / 2 * cos (2 * β * x + σ * (2 * β * (↑j * π))) - E = (primary + secondary) / 2 - primary / 2 * cos (σ * (2 * x)) - secondary / 2 * cos (σ * (2 * β * x + σ * (2 * β * (↑j * π)))) - E
  rcases hσ with rfl | rfl <;> simp only [one_mul, neg_mul, cos_neg]

/-- A solution that is positive at both ends of half a cell is nonnegative across it. -/
lemma Sol.cell_nonneg {θ : ℝ} (s : Sol (cellQ E θ) φ φ') (low : E < 4 ∨ E * E < 3.6 * primary) (a : 0 ≤ φ 0) (b : 0 ≤ φ (π / 2)) :
    ∀ x ∈ Set.Icc 0 (π / 2), 0 ≤ φ x := by
  have a0 := primary_pos
  --> a0 : 0 < primary
  have q (x) : primary * sin x ^ 2 - E ≤ cellQ E θ x := by
    rw [cellQ, cos_two_mul, sin_sq]; /-> ⊢ primary * (1 - cos x ^ 2) - E ≤ (primary + secondary) / 2 - primary / 2 * (2 * cos x ^ 2 - 1) - secondary / 2 * cos (2 * β * x + θ) - E -/ nlinarith [secondary_nonneg, cos_le_one (2 * β * x + θ)]
  rcases low with low | low
  --> low : E < 4
  · have l (x : ℝ) := (hasDerivAt_id' x).const_mul 2
    --> l : ∀ (x : ℝ), HasDerivAt (fun y => 2 * y) (2 * 1) x
    refine s.sturm (p := fun _ => -4) ⟨fun x => (l x).sin, fun x => ((l x).cos.mul_const _).congr_deriv (by ring)⟩
      (fun x hx => sin_nonneg_of_nonneg_of_le_pi (by linarith [hx.1]) (by linarith [hx.2]))
      (fun x hx => ⟨sin_pos_of_pos_of_lt_pi (by linarith [hx.1]) (by linarith [hx.2]), by nlinarith [q x, sq_nonneg (sin x)]⟩) a b
  --> low : E * E < 3.6 * primary
  · obtain ⟨κ, κ0, κ2⟩ : ∃ κ : ℝ, 0 ≤ κ ∧ κ ^ 2 = primary / 10 := ⟨_, sqrt_nonneg _, sq_sqrt (by positivity)⟩
    have i := hasDerivAt_id' (𝕜 := ℝ)
    --> i : ∀ (x : ℝ), HasDerivAt (fun x => x) 1 x
    have l (x : ℝ) := ((i x).fun_mul (i x)).const_mul (-κ)
    --> l : ∀ (x : ℝ), HasDerivAt (fun y => -κ * (y * y)) (-κ * (1 * x + x * 1)) x
    refine s.sturm (p := fun x => 4 * κ ^ 2 * x ^ 2 - 6 * κ) (v' := fun x => (1 + 2 * (-κ * (x * x))) * exp (-κ * (x * x)))
      ⟨fun x => ((i x).fun_mul (l x).exp).congr_deriv (by ring),
        fun x => ((((l x).const_mul 2).const_add 1).fun_mul (l x).exp).congr_deriv (by ring)⟩
      (fun x hx => mul_nonneg hx.1 (exp_pos _).le) (fun x hx => ⟨mul_pos hx.1 (exp_pos _), ?_⟩) a b
    --> x : ℝ;  hx : x ∈ Set.Ioo 0 (π / 2)  ⊢ 4 * κ ^ 2 * x ^ 2 - 6 * κ < cellQ E θ x
    have e : E < 6 * κ := lt_of_pow_lt_pow_left₀ 2 (by positivity) (by linarith)
    have c : 0.634 ≤ 2 / π := by rw [le_div_iff₀ pi_pos]; /-> ⊢ 0.634 * π ≤ 2 -/ linarith [pi_lt_d2]
    have d : 0.634 * x ≤ sin x := (mul_le_mul_of_nonneg_right c hx.1.le).trans (mul_le_sin hx.1.le hx.2.le)
    have f : 0.4 * x ^ 2 ≤ sin x ^ 2 := by nlinarith [hx.1]
    rw [κ2]; /-> ⊢ 4 * (primary / 10) * x ^ 2 - 6 * κ < cellQ E θ x -/ nlinarith [q x]

lemma Sol.nonneg_between (s : Sol (Q E) φ φ') (low : E < 4 ∨ E * E < 3.6 * primary) {N : ℕ} (pos : ∀ i ≤ N, 0 ≤ φ (node i))
    (x : ℝ) (x0 : 0 ≤ x) (x1 : x ≤ node N) : 0 ≤ φ x := by
  induction N with
  --> pos : ∀ i ≤ 0, 0 ≤ φ (node i);  x1 : x ≤ node 0
  | zero => simpa [node, le_antisymm (x1.trans (by simp [node])) x0] using pos 0 le_rfl
  | succ i ih =>
    --> i : ℕ;  ih : (∀ i_1 ≤ i, 0 ≤ φ (node i_1)) → x ≤ node i → 0 ≤ φ x
    --> pos : ∀ i_1 ≤ i + 1, 0 ≤ φ (node i_1);  x1 : x ≤ node (i + 1)
    rcases le_total x (node i) with c | c
    --> c : x ≤ node i
    · exact ih (fun k hk => pos k (by omega)) c
    --> c : node i ≤ x
    have a := pos i (by omega); have b := pos (i + 1) le_rfl
    --> a : 0 ≤ φ (node i);  b : 0 ≤ φ (node (i + 1))
    unfold node at a b c x1
    --> x1 : x ≤ ↑(i + 1) * (π / 2);  c : ↑i * (π / 2) ≤ x;  a : 0 ≤ φ (↑i * (π / 2))
    --> b : 0 ≤ φ (↑(i + 1) * (π / 2))
    obtain ⟨j, rfl | rfl⟩ := Nat.even_or_odd' i <;> push_cast at a b c x1
    --> j : ℕ;  ih : (∀ i ≤ 2 * j, 0 ≤ φ (node i)) → x ≤ node (2 * j) → 0 ≤ φ x
    --> pos : ∀ i ≤ 2 * j + 1, 0 ≤ φ (node i);  a : 0 ≤ φ (2 * ↑j * (π / 2))
    --> b : 0 ≤ φ ((2 * ↑j + 1) * (π / 2));  c : 2 * ↑j * (π / 2) ≤ x;  x1 : x ≤ (2 * ↑j + 1) * (π / 2)
    · simpa using (s.cell j (.inl rfl)).cell_nonneg low (by convert a using 2; ring) (by convert b using 2; /-> ⊢ ↑j * π + 1 * (π / 2) = (2 * ↑j + 1) * (π / 2) -/ ring)
        (x - j * π) ⟨by linarith, by linarith⟩
    --> j : ℕ;  ih : (∀ i ≤ 2 * j + 1, 0 ≤ φ (node i)) → x ≤ node (2 * j + 1) → 0 ≤ φ x
    --> pos : ∀ i ≤ 2 * j + 1 + 1, 0 ≤ φ (node i);  a : 0 ≤ φ ((2 * ↑j + 1) * (π / 2))
    --> b : 0 ≤ φ ((2 * ↑j + 1 + 1) * (π / 2));  c : (2 * ↑j + 1) * (π / 2) ≤ x
    --> x1 : x ≤ (2 * ↑j + 1 + 1) * (π / 2)
    · simpa using (s.cell (j + 1) (.inr rfl)).cell_nonneg low (by convert b using 2; push_cast; /-> ⊢ (↑j + 1) * π + -1 * 0 = (2 * ↑j + 1 + 1) * (π / 2) -/ ring)
        (by convert a using 2; push_cast; ring) ((j + 1) * π - x) ⟨by linarith, by linarith⟩

/-- A positive solution that is almost flat at 0 and tiny at `L` has almost the lowest energy. -/
theorem Sol.energy_near (s : Sol (Q E) φ φ') (h0 : 0 ≤ E) (h1 : E ≤ depth) {L : ℝ} (L1 : 1 ≤ L)
    (pos : ∀ x, 0 ≤ x → x ≤ L → 0 ≤ φ x) (one : φ 0 = 1) (flat : |φ' 0| ≤ 1) :
    |E - ground| ≤ 16 * depth * (|φ' 0| + (depth * φ L + |φ' L|)) := by
  obtain ⟨u, u', h, b⟩ := ground_state
  --> u u' : ℝ → ℝ;  h : Even ground u u';  b : ∀ (x : ℝ), 0 ≤ u x ∧ u x ≤ 1 ∧ |u' x| ≤ depth
  have K1 := one_le_depth
  --> K1 : 1 ≤ depth
  obtain ⟨c, c0, cK⟩ : ∃ c : ℝ, 0 < c ∧ depth * c = 1 / 4 := ⟨1 / 4 / depth, by positivity, by field_simp⟩
  have c1 : c ≤ 1 / 4 := by nlinarith
  have D (x) := (s.d x).prodMk (s.d' x)
  --> D : ∀ (x : ℝ), HasDerivAt (fun x => (φ x, φ' x)) (φ' x, Q E x * φ x) x
  have g := norm_le_gronwallBound_of_norm_deriv_right_le (δ := 1) (K := depth) (ε := 0) (a := 0) (b := c)
    (fun x _ => (D x).continuousAt.continuousWithinAt) (fun x _ => (D x).hasDerivWithinAt) (by simpa [one])
    fun x _ => by rw [add_zero]; /-> x : ℝ;  x✝ : x ∈ Set.Ico 0 c  ⊢ ‖(φ' x, Q E x * φ x)‖ ≤ depth * ‖(φ x, φ' x)‖ -/ exact field_le K1 (Q_le h0 h1 x) (φ x, φ' x)
  --> g : ∀ x ∈ Set.Icc 0 c, ‖(φ x, φ' x)‖ ≤ gronwallBound 1 depth 0 (x - 0)
  have cont := h.sol.c.fun_mul s.c
  --> cont : Continuous fun i => u i * φ i
  have big : c / 4 ≤ ∫ x in 0..L, u x * φ x := by
    refine le_trans (le_trans (by simp; rfl) (intervalIntegral.integral_mono_on (f := fun _ => 1 / 4) c0.le (by simp)
      (cont.intervalIntegrable (μ := volume) _ _) fun x hx => ?_)) (intervalIntegral.integral_mono_interval le_rfl c0.le (by linarith)
        (ae_restrict_of_forall_mem measurableSet_Ioc fun x hx => mul_nonneg (b x).1 (pos x hx.1.le hx.2)) (cont.intervalIntegrable _ _))
    --> x : ℝ;  hx : x ∈ Set.Icc 0 c  ⊢ 1 / 4 ≤ u x * φ x
    have p := grow h.sol.d (-depth) hx.1 fun y _ _ => (abs_le.1 (b y).2.2).1
    --> p : u 0 + -depth * (x - 0) ≤ u x
    have q := grow s.d (-2) hx.1 fun y y0 y1 => by
      --> y : ℝ;  y0 : 0 < y;  y1 : y < x  ⊢ -2 ≤ φ' y
      have := (norm_prod_le_iff.1 (g y ⟨y0.le, y1.le.trans hx.2⟩)).2
      --> this : ‖(φ y, φ' y).2‖ ≤ gronwallBound 1 depth 0 (y - 0)
      rw [gronwallBound_ε0, one_mul] at this
      --> this : ‖(φ y, φ' y).2‖ ≤ rexp (depth * (y - 0))
      refine (abs_le.1 (this.trans ((le_log_iff_exp_le two_pos).1 ?_))).1
      --> ⊢ depth * (y - 0) ≤ log 2
      nlinarith [log_two_gt_d9, hx.2]
    --> q : φ 0 + -2 * (x - 0) ≤ φ x
    rw [h.one] at p; rw [one] at q
    --> p : 1 + -depth * (x - 0) ≤ u x;  q : 1 + -2 * (x - 0) ≤ φ x
    have p' : 1 / 2 ≤ u x := by nlinarith [hx.2]
    have q' : 1 / 2 ≤ φ x := by linarith [hx.2]
    nlinarith
  have W := intervalIntegral.integral_eq_sub_of_hasDerivAt (a := 0) (b := L) (f' := fun x => (E - ground) * (u x * φ x))
    (fun x _ => (h.sol.wronskian s x).congr_deriv (by simp [Q])) ((cont.const_mul _).intervalIntegrable _ _)
  --> W : ∫ (y : ℝ) in 0..L, (E - ground) * (u y * φ y) = u' L * φ L - u L * φ' L - (u' 0 * φ 0 - u 0 * φ' 0)
  rw [intervalIntegral.integral_const_mul, h.one, h.flat] at W
  --> W : (E - ground) * ∫ (x : ℝ) in 0..L, u x * φ x = u' L * φ L - u L * φ' L - (0 * φ 0 - 1 * φ' 0)
  have fL := pos L (by linarith) le_rfl
  --> fL : 0 ≤ φ L
  have : |E - ground| * (c / 4) ≤ depth * φ L + 1 * |φ' L| + |φ' 0| :=
    calc _ ≤ |E - ground| * |∫ x in 0..L, u x * φ x| := by gcongr; /-> ⊢ c / 4 ≤ |∫ (x : ℝ) in 0..L, u x * φ x| -/ exact big.trans (le_abs_self _)
      _ ≤ |u' L * φ L| + |u L * φ' L| + |φ' 0| := by
        rw [← abs_mul, W]; /-> ⊢ |u' L * φ L - u L * φ' L - (0 * φ 0 - 1 * φ' 0)| ≤ |u' L * φ L| + |u L * φ' L| + |φ' 0| -/ exact (abs_sub _ _).trans (add_le_add (abs_sub _ _) (by simp))
      _ ≤ _ := by
        rw [abs_mul, abs_mul, abs_of_nonneg fL, abs_of_nonneg (b L).1]
        --> ⊢ |u' L| * φ L + u L * |φ' L| + |φ' 0| ≤ depth * φ L + 1 * |φ' L| + |φ' 0|
        gcongr
        --> ⊢ |u' L| ≤ depth
        exacts [(b L).2.2, (b L).2.1]
  calc _ = 16 * depth * (|E - ground| * (c / 4)) := by linear_combination (-4 * |E - ground|) * cK
    _ ≤ _ := by gcongr _ * ?_; /-> ⊢ |E - ground| * (c / 4) ≤ |φ' 0| + (depth * φ L + |φ' L|) -/ linarith

/-- One step of the Riccati recursion, with approximate coefficients. -/
lemma riccati_step {A B D a b d ε ρ r δ δ' κ ξ m m' : ℝ} (hA : |a - A| ≤ ε) (hB : |b - B| ≤ ε) (hD : |d - D| ≤ ε)
    (hr : |ρ - r| ≤ δ) (hm : |r| + 1 ≤ m) (hξ : ε * m + (b + ε) * δ = ξ) (κ0 : 0 < κ) (hb : ε < b) (hκ : 1 ≤ κ * (a - b * r - ξ))
    (check : κ * κ * ξ + ε * m' ≤ (b - ε) * δ') :
    0 < a - b * r ∧ 1 ≤ κ * (A - B * ρ) ∧ ∀ ρ' r', (A - B * ρ) * (D + B * ρ') = 1 → (a - b * r) * (d + b * r') = 1 →
      |r'| + 1 ≤ m' → |ρ' - r'| ≤ δ' := by
  have ε0 := (abs_nonneg _).trans hA
  --> ε0 : 0 ≤ ε
  obtain ⟨B1, B0⟩ := abs_le.1 hB
  --> B1 : -ε ≤ b - B;  B0 : b - B ≤ ε
  have lin {x y r m : ℝ} (hx : |x| ≤ ε) (hy : |y| ≤ ε) (hm : |r| + 1 ≤ m) : |x + y * r| ≤ ε * m :=
    (abs_add_le _ _).trans (by rw [abs_mul]; /-> hr : |ρ - r✝| ≤ δ;  hm✝ : |r✝| + 1 ≤ m✝;  hξ : ε * m✝ + (b + ε) * δ = ξ;  hκ : 1 ≤ κ * (a - b * r✝ - ξ);  x y : ℝ;  hx : |x| ≤ ε;  hy : |y| ≤ ε  ⊢ |x| + |y| * |r| ≤ ε * m -/ nlinarith [abs_nonneg r])
  have x : |(a - b * r) - (A - B * ρ)| ≤ ξ := by
    rw [← hξ, show (a - b * r) - (A - B * ρ) = (a - A) + (B - b) * r + B * (ρ - r) by ring]
    --> ⊢ |a - A + (B - b) * r + B * (ρ - r)| ≤ ε * m + (b + ε) * δ
    refine (abs_add_le _ _).trans (add_le_add (lin hA (by rwa [abs_sub_comm]) hm) ?_)
    --> ⊢ |B * (ρ - r)| ≤ (b + ε) * δ
    rw [abs_mul, abs_of_pos (by linarith)]
    --> ⊢ B * |ρ - r| ≤ (b + ε) * δ
    exact mul_le_mul (by linarith) hr (abs_nonneg _) (by linarith)
  have ξ0 := (abs_nonneg _).trans x
  --> ξ0 : 0 ≤ ξ
  have X1 : 1 ≤ κ * (A - B * ρ) := hκ.trans (mul_le_mul_of_nonneg_left (by linarith [(abs_le.1 x).2]) κ0.le)
  have x1 : 1 ≤ κ * (a - b * r) := hκ.trans (mul_le_mul_of_nonneg_left (by linarith) κ0.le)
  refine ⟨pos_of_mul_pos_right (by linarith) κ0.le, X1, fun ρ' r' e1 e2 hm' => ?_⟩
  --> ρ' r' : ℝ;  e1 : (A - B * ρ) * (D + B * ρ') = 1;  e2 : (a - b * r) * (d + b * r') = 1
  --> hm' : |r'| + 1 ≤ m'
  have inv {X Y : ℝ} (h : 1 ≤ κ * X) (e : X * Y = 1) : |Y| ≤ κ := by
    have X0 : 0 < X := pos_of_mul_pos_right (by linarith) κ0.le
    rw [abs_of_pos (pos_of_mul_pos_right (by linarith) X0.le)]
    --> ⊢ Y ≤ κ
    exact le_of_mul_le_mul_left (by linarith) X0
  refine le_of_mul_le_mul_left (le_trans ?_ check) (sub_pos.2 hb)
  --> ⊢ (b - ε) * |ρ' - r'| ≤ κ * κ * ξ + ε * m'
  calc _ ≤ |B * (ρ' - r')| := by rw [abs_mul]; gcongr; /-> ⊢ b - ε ≤ |B| -/ linarith [le_abs_self B]
    _ = |(D + B * ρ') * (d + b * r') * ((a - b * r) - (A - B * ρ)) + ((d - D) + (b - B) * r')| := by
      congr 1; /-> ⊢ B * (ρ' - r') = (D + B * ρ') * (d + b * r') * (a - b * r - (A - B * ρ)) + (d - D + (b - B) * r') -/ linear_combination (d + b * r') * e1 - (D + B * ρ') * e2
    _ ≤ _ := (abs_add_le _ _).trans (add_le_add (by
      --> ⊢ |(D + B * ρ') * (d + b * r') * (a - b * r - (A - B * ρ))| ≤ κ * κ * ξ
      rw [abs_mul, abs_mul]; gcongr; exacts [inv X1 e1, inv x1 e2]) (lin hD hB hm'))

end Lattice1D
end

/-! ## What `numerics.py` computes -/

noncomputable section
namespace Numerics
open Finset
open Real hiding sign
open Lattice1D hiding depth

lemma primary_eq : primary = ka / kq := by unfold primary ka kq; /-> ⊢ 2 = 2 / 1 -/ norm_num
lemma secondary_eq : secondary = kb / kq := by unfold secondary kb kq; /-> ⊢ 1 = 1 / 1 -/ norm_num
lemma kq_pos : 0 < kq := by unfold kq; norm_num
lemma error_pos : 0 < error := one_div_pos.2 (pow_pos two_pos _)
lemma depth_eq : depth = Lattice1D.depth := by rw [Lattice1D.depth, primary_eq, secondary_eq, depth]
lemma beta_eq : β = beta := rfl
lemma beta_sq : beta ^ 2 = 1 - beta := by
  unfold beta; /-> ⊢ ((√5 - 1) / 2) ^ 2 = 1 - (√5 - 1) / 2 -/ linear_combination sq_sqrt (show (0 : ℝ) ≤ 5 by norm_num) / 4

lemma cut_eq (x : ℝ) (g : ℕ) : cut x g = x := by simp [cut]
lemma times_eq (a b m c d n t : ℝ) : times a b m c d n t = (a + b + m) * (c + d + n) - t := by
  simp only [times]; /-> ⊢ (a + b) * c - t + (a + b) * d + ((a + b) * n + m * (c + d + n)) = (a + b + m) * (c + d + n) - t -/ ring
lemma times2_eq (a b m c d n e f o s g h p t : ℝ) :
    times2 a b m c d n e f o s g h p t = (a + b + m) * (c + d + n) + s * (e + f + o) * (g + h + p) - t := by
  simp only [times2]; /-> ⊢ (a + b) * c + s * (e + f) * g - t + ((a + b) * d + s * (e + f) * h) + ((a + b) * n + s * (e + f) * p + m * (c + d + n) + s * o * (g + h + p)) = … -/ ring

lemma small_eq (F : Facts) {x : ℝ} (h : |x| ≤ tiny) : small x = x := by
  have t0 := F.2.1.2.1
  --> t0 : 0 < tiny
  have a : arctan (x / tiny) ≤ arctan 1 := arctan_mono ((div_le_one t0).2 (abs_le.1 h).2)
  have b : arctan (-1) ≤ arctan (x / tiny) := arctan_mono ((le_div_iff₀ t0).2 (by linarith [(abs_le.1 h).1]))
  rw [arctan_neg] at b; rw [arctan_one] at a b
  --> a : arctan (x / tiny) ≤ π / 4;  b : -(π / 4) ≤ arctan (x / tiny)
  simp only [small]
  --> ⊢ tiny * (sin (max (-1) (min 1 (arctan (x / tiny)))) / cos (max (-1) (min 1 (arctan (x / tiny))))) = x
  rw [min_eq_right (by linarith [pi_le_four]), max_eq_right (by linarith [pi_le_four]), ← tan_eq_sin_div_cos, tan_arctan]
  --> ⊢ tiny * (x / tiny) = x
  field_simp

lemma golden_eq (F : Facts) : golden_a 0 + golden_b 0 + golden_m 0 = beta := by
  have := F.1
  --> this : 0 < 1 + (golden_a 0 + golden_b 0) + beta
  rw [golden_m, times_eq]
  --> ⊢ golden_a 0 + golden_b 0 + -((golden_a 0 + golden_b 0 + 0) * (golden_a 0 + golden_b 0 + 0) - (1 - (golden_a 0 + golden_b 0))) / (1 + (golden_a 0 + golden_b 0) + beta) = beta
  generalize golden_a 0 + golden_b 0 = h at *
  --> h : ℝ;  this : 0 < 1 + h + beta  ⊢ h + -((h + 0) * (h + 0) - (1 - h)) / (1 + h + beta) = beta
  field_simp
  --> ⊢ h * (1 + h + beta) + -((h + 0) ^ 2 - (1 - h)) = beta * (1 + h + beta)
  linear_combination -beta_sq

lemma angle_two : angle_a 2 + angle_b 2 + angle_m 2 = piHigh + piNear := by simp [angle_m]; /-> ⊢ angle_a 2 + angle_b 2 + (piHigh - (angle_a 2 + angle_b 2) + piNear) = piHigh + piNear -/ ring

lemma taylor_eq (q n : ℕ) : taylor_a q n + taylor_b q n + taylor_m q n = (angle_a q + angle_b q + angle_m q) ^ n / n.factorial := by
  induction n with
  --> ⊢ taylor_a q 0 + taylor_b q 0 + taylor_m q 0 = (angle_a q + angle_b q + angle_m q) ^ 0 / ↑(Nat.factorial 0)
  | zero => rw [taylor_m]; /-> ⊢ (taylor_a q 0 + taylor_b q 0 + if 0 = 0 then 1 - (taylor_a q 0 + taylor_b q 0) else times (taylor_a q (0 - 1)) (taylor_b q (0 - 1)) (taylor_m q (0 - 1)) (angle_a q) (angle_b q) (angle_m q) (↑0 * (taylor_a q 0 + taylor_b q 0)) / ↑0) = … -/ simp
  | succ n ih =>
    --> ih : taylor_a q n + taylor_b q n + taylor_m q n = (angle_a q + angle_b q + angle_m q) ^ n / ↑n.factorial
    --> ⊢ taylor_a q (n + 1) + taylor_b q (n + 1) + taylor_m q (n + 1) = (angle_a q + angle_b q + angle_m q) ^ (n + 1) / ↑(n + 1).factorial
    rw [taylor_m, if_neg (by omega), times_eq, Nat.add_sub_cancel, ih, Nat.factorial_succ]
    --> ⊢ … + ((angle_a q + angle_b q + angle_m q) ^ n / ↑n.factorial * (angle_a q + angle_b q + angle_m q) - ↑(n + 1) * (taylor_a q (n + 1) + taylor_b q (n + 1))) / ↑(n + 1) = … / ↑((n + 1) * n.factorial)
    generalize angle_a q + angle_b q + angle_m q = x
    --> x : ℝ  ⊢ … + (x ^ n / ↑n.factorial * x - …) / ↑(n + 1) = x ^ (n + 1) / ↑((n + 1) * n.factorial)
    push_cast; field_simp; /-> ⊢ … * ↑n.factorial * (↑n + 1) + (x ^ n * x - (taylor_a q (n + 1) + taylor_b q (n + 1)) * ↑n.factorial * (↑n + 1)) = x ^ (n + 1) -/ ring

lemma unit_eq (n : ℕ) : unit n 0 = (Complex.I ^ n).re ∧ unit n 1 = (Complex.I ^ n).im := by
  induction n with
  --> ⊢ unit 0 0 = (Complex.I ^ 0).re ∧ unit 0 1 = (Complex.I ^ 0).im
  | zero => constructor <;> (rw [unit]; simp)
  --> ih : unit n 0 = (Complex.I ^ n).re ∧ unit n 1 = (Complex.I ^ n).im
  --> ⊢ unit (n + 1) 0 = (Complex.I ^ (n + 1)).re ∧ unit (n + 1) 1 = (Complex.I ^ (n + 1)).im
  | succ n ih => constructor <;> (rw [unit]; simp [sign, ih, pow_succ])

lemma series_near (F : Facts) {q c : ℕ} {x : ℝ} (e : angle_a q + angle_b q + angle_m q = x) (h : |x| ≤ 4) (hc : c < 2) :
    |trig c x - series q c 0| ≤ tiny / 4 := by
  obtain ⟨t8, -, t, -⟩ := F.2.1
  --> t8 : 8 ≤ terms;  t : 8 * (4 ^ terms / ↑terms.factorial) ≤ tiny
  have t8 : (8 : ℝ) ≤ terms := by exact_mod_cast t8
  have n : ‖x * Complex.I‖ = |x| := by simp
  have b := (Complex.exp_bound' (x := x * Complex.I) (n := terms) (by
    --> ⊢ ‖↑x * Complex.I‖ / ↑terms.succ ≤ 1 / 2
    rw [n, div_le_iff₀ (by positivity)]; push_cast; linarith)).trans (c := tiny / 4) (by
    --> ⊢ ‖↑x * Complex.I‖ ^ terms / ↑terms.factorial * 2 ≤ tiny / 4
    have : |x| ^ terms / terms.factorial ≤ 4 ^ terms / terms.factorial := by gcongr
    rw [n]; /-> ⊢ |x| ^ terms / ↑terms.factorial * 2 ≤ tiny / 4 -/ linarith)
  --> b : ‖Complex.exp (↑x * Complex.I) - ∑ m ∈ range terms, (↑x * Complex.I) ^ m / ↑m.factorial‖ ≤ tiny / 4
  have s : series q c 0 = ∑ n ∈ range terms, unit n c * (x ^ n / n.factorial) := by
    simp only [series, sub_zero, ← sum_add_distrib, ← mul_add, taylor_eq, e]
  have z (m : ℕ) : (x * Complex.I) ^ m / m.factorial = Complex.I ^ m * (x ^ m / m.factorial : ℝ) := by push_cast; /-> ⊢ (↑x * Complex.I) ^ m / ↑m.factorial = Complex.I ^ m * (↑x ^ m / ↑m.factorial) -/ ring
  rw [s]
  --> ⊢ |trig c x - ∑ n ∈ range terms, unit n c * (x ^ n / ↑n.factorial)| ≤ tiny / 4
  interval_cases c
  --> hc : 0 < 2;  s : series q 0 0 = ∑ n ∈ range terms, unit n 0 * (x ^ n / ↑n.factorial)
  --> ⊢ |trig 0 x - ∑ n ∈ range terms, unit n 0 * (x ^ n / ↑n.factorial)| ≤ tiny / 4
  · simpa only [z, Complex.sub_re, Complex.re_sum, Complex.re_mul_ofReal, Complex.exp_ofReal_mul_I_re, unit_eq, trig, if_true]
      using (Complex.abs_re_le_norm _).trans b
  --> hc : 1 < 2;  s : series q 1 0 = ∑ n ∈ range terms, unit n 1 * (x ^ n / ↑n.factorial)
  --> ⊢ |trig 1 x - ∑ n ∈ range terms, unit n 1 * (x ^ n / ↑n.factorial)| ≤ tiny / 4
  · simpa only [z, Complex.sub_im, Complex.im_sum, Complex.im_mul_ofReal, Complex.exp_ofReal_mul_I_im, unit_eq, trig, one_ne_zero, if_false]
      using (Complex.abs_im_le_norm _).trans b

lemma pi_eq (F : Facts) : piHigh + piLow = π := by
  obtain ⟨-, t0, -, near, s⟩ := F.2.1
  --> t0 : 0 < tiny;  near : |π - (piHigh + piNear)| ≤ 0.5;  s : 4 * |series 2 1 0| ≤ tiny
  rw [piLow, small_eq F]; /-> ⊢ piHigh + (piNear + (π - (piHigh + piNear))) = π -/ ring
  --> ⊢ |π - (piHigh + piNear)| ≤ tiny
  have a := series_near F angle_two (c := 1) (by
    --> ⊢ |piHigh + piNear| ≤ 4
    rw [abs_le] at *; constructor <;> linarith [pi_pos, pi_lt_d2]) (by omega)
  --> a : |trig 1 (piHigh + piNear) - series 2 1 0| ≤ tiny / 4
  have b := mul_abs_le_abs_sin (near.trans (by linarith [pi_gt_three]))
  --> b : 2 / π * |π - (piHigh + piNear)| ≤ |sin (π - (piHigh + piNear))|
  have c : 1 / 2 ≤ 2 / π := by rw [le_div_iff₀ pi_pos]; /-> ⊢ 1 / 2 * π ≤ 2 -/ linarith [pi_le_four]
  rw [sin_pi_sub] at b
  --> b : 2 / π * |π - (piHigh + piNear)| ≤ |sin (piHigh + piNear)|
  rw [trig, if_neg one_ne_zero] at a
  --> a : |sin (piHigh + piNear) - series 2 1 0| ≤ tiny / 4
  nlinarith [abs_sub_abs_le_abs_sub (sin (piHigh + piNear)) (series 2 1 0), abs_nonneg (π - (piHigh + piNear))]

lemma trig_add {c : ℕ} (hc : c < 2) (x y : ℝ) : trig c x * trig 0 y + sign c * trig (1 - c) x * trig 1 y = trig c (x + y) := by
  interval_cases c <;> simp [trig, sign, cos_add, sin_add]; /-> hc : 0 < 2  ⊢ cos x * cos y + -(sin x * sin y) = cos x * cos y - sin x * sin y -/ ring

lemma turn_eq (F : Facts) (v n c : ℕ) (hc : c < 2) : turn_a v n c + turn_b v n c + turn_m v n c = trig c (n * step v) := by
  induction v using Nat.strong_induction_on generalizing n c with | _ v iv =>
  --> iv : ∀ m < v, ∀ (n c : ℕ), c < 2 → turn_a m n c + turn_b m n c + turn_m m n c = trig c (↑n * step m)
  induction n using Nat.strong_induction_on generalizing c with | _ n ih =>
  --> ih : ∀ m < n, ∀ c < 2, turn_a v m c + turn_b v m c + turn_m v m c = trig c (↑m * step v)
  rw [turn_m]
  split_ifs with n0 n1 v2
  --> n0 : n = 0
  --> ⊢ turn_a v n c + turn_b v n c + (↑(1 - c) - (turn_a v n c + turn_b v n c)) = trig c (↑n * step v)
  · interval_cases c <;> simp [n0, trig]
  --> n0 : ¬n = 0;  n1 : n = 1;  v2 : v < 2
  --> ⊢ turn_a v n c + turn_b v n c + (series v c (turn_a v n c + turn_b v n c) + small (trig c (roughAngle v) - series v c 0)) = trig c (↑n * step v)
  · have a : angle_a v + angle_b v + angle_m v = roughAngle v := by
      interval_cases v
      --> iv : ∀ m < 0, ∀ (n c : ℕ), c < 2 → turn_a m n c + turn_b m n c + turn_m m n c = trig c (↑n * step m)
      --> ih : ∀ m < n, ∀ c < 2, turn_a 0 m c + turn_b 0 m c + turn_m 0 m c = trig c (↑m * step 0);  v2 : 0 < 2
      --> ⊢ angle_a 0 + angle_b 0 + angle_m 0 = roughAngle 0
      · simp [angle_m, roughAngle]; /-> ⊢ angle_a 0 + angle_b 0 + (piHigh - 7 * (angle_a 0 + angle_b 0) + piLow) / 7 = π / 7 -/ linarith [pi_eq F]
      --> iv : ∀ m < 1, ∀ (n c : ℕ), c < 2 → turn_a m n c + turn_b m n c + turn_m m n c = trig c (↑n * step m)
      --> ih : ∀ m < n, ∀ c < 2, turn_a 1 m c + turn_b 1 m c + turn_m 1 m c = trig c (↑m * step 1);  v2 : 1 < 2
      --> ⊢ angle_a 1 + angle_b 1 + angle_m 1 = roughAngle 1
      · simp [angle_m, roughAngle, times_eq, pi_eq F, golden_eq F]
    have b : |roughAngle v| ≤ 4 := by
      have : -1 ≤ beta := by unfold beta; /-> ⊢ -1 ≤ (√5 - 1) / 2 -/ linarith [sqrt_nonneg 5]
      have : beta ≤ 1 := by nlinarith [beta_sq]
      interval_cases v <;> simp [roughAngle, abs_le, -abs_mul] <;> constructor <;> nlinarith [pi_pos, pi_le_four]
    rw [small_eq F ((series_near F a b hc).trans (by linarith [F.2.1.2.1])), step, if_pos v2, n1]
    --> ⊢ turn_a v 1 c + turn_b v 1 c + (series v c (turn_a v 1 c + turn_b v 1 c) + …) = trig c (↑1 * roughAngle v)
    simp only [series, Nat.cast_one, one_mul]; /-> ⊢ turn_a v 1 c + turn_b v 1 c + (∑ n ∈ range terms, unit n c * (taylor_a v n + taylor_b v n) - (turn_a v 1 c + turn_b v 1 c) + ∑ n ∈ range terms, unit n c * taylor_m v n + (trig c (roughAngle v) - (∑ n ∈ range terms, unit n c * (taylor_a v n + taylor_b v n) - 0 + ∑ n ∈ range terms, unit n c * taylor_m v n))) = trig c (roughAngle v) -/ ring
  --> n0 : ¬n = 0;  n1 : n = 1;  v2 : ¬v < 2
  --> ⊢ turn_a v n c + turn_b v n c + (turn_a (v - 1) 128 c + turn_b (v - 1) 128 c - (turn_a v n c + turn_b v n c) + turn_m (v - 1) 128 c) = trig c (↑n * step v)
  · have := iv (v - 1) (by omega) 128 c hc
    --> this : turn_a (v - 1) 128 c + turn_b (v - 1) 128 c + turn_m (v - 1) 128 c = trig c (↑128 * step (v - 1))
    rw [step, if_neg v2, n1, Nat.cast_one, one_mul]
    --> ⊢ turn_a v 1 c + turn_b v 1 c + (… - (turn_a v 1 c + turn_b v 1 c) + turn_m (v - 1) 128 c) = trig c (128 * step (v - 1))
    push_cast at this; /-> this : turn_a (v - 1) 128 c + turn_b (v - 1) 128 c + turn_m (v - 1) 128 c = trig c (128 * step (v - 1)) -/ linarith
  --> n0 : ¬n = 0;  n1 : ¬n = 1
  --> ⊢ turn_a v n c + turn_b v n c + times2 (turn_a v (n / 2) c) (turn_b v (n / 2) c) (turn_m v (n / 2) c) (turn_a v (n - n / 2) 0) (turn_b v (n - n / 2) 0) (turn_m v (n - n / 2) 0) (turn_a v (n / 2) (1 - c)) (turn_b v (n / 2) (1 - c)) (turn_m v (n / 2) (1 - c)) (sign c) (turn_a v (n - n / 2) 1) (turn_b v (n - n / 2) 1) (turn_m v (n - n / 2) 1) (turn_a v n c + turn_b v n c) = trig c (↑n * step v)
  · rw [times2_eq, ih (n / 2), ih (n / 2), ih (n - n / 2), ih (n - n / 2), trig_add hc, ← add_mul, ← Nat.cast_add,
      Nat.add_sub_cancel', add_sub_cancel] <;> omega

lemma turn_two (F : Facts) (v e c : ℕ) (hv : 1 ≤ v) (hc : c < 2) (t : ℝ) :
    t + times2 (turn_a v (e % 128) c) (turn_b v (e % 128) c) (turn_m v (e % 128) c)
      (turn_a (v + 1) (e / 128) 0) (turn_b (v + 1) (e / 128) 0) (turn_m (v + 1) (e / 128) 0)
      (turn_a v (e % 128) (1 - c)) (turn_b v (e % 128) (1 - c)) (turn_m v (e % 128) (1 - c)) (sign c)
      (turn_a (v + 1) (e / 128) 1) (turn_b (v + 1) (e / 128) 1) (turn_m (v + 1) (e / 128) 1) t = trig c (e * step v) := by
  simp (disch := omega) only [times2_eq, turn_eq F, trig_add, add_sub_cancel]
  --> ⊢ trig c (↑(e % 128) * step v + ↑(e / 128) * step (v + 1)) = trig c (↑e * step v)
  rw [step.eq_1 (v + 1), if_neg (by omega), Nat.add_sub_cancel]
  --> ⊢ trig c (↑(e % 128) * step v + ↑(e / 128) * (128 * step v)) = trig c (↑e * step v)
  congr 1
  --> ⊢ ↑(e % 128) * step v + ↑(e / 128) * (128 * step v) = ↑e * step v
  conv_rhs => rw [← Nat.mod_add_div e 128]
  --> ⊢ ↑(e % 128) * step v + ↑(e / 128) * (128 * step v) = ↑(e % 128 + 128 * (e / 128)) * step v
  push_cast; /-> ⊢ ↑(e % 128) * step v + ↑(e / 128) * (128 * step v) = (↑(e % 128) + 128 * ↑(e / 128)) * step v -/ ring

lemma step_one : step 1 = π * beta := by rw [step]; /-> ⊢ (if 1 < 2 then roughAngle 1 else 128 * step (1 - 1)) = π * beta -/ simp [roughAngle]

/-! ### The series for half a cell -/

lemma factor_eq (F : Facts) (k q : ℕ) : factor_m k q = roughFactor k - factor_a k q - factor_b k q := by
  rw [factor_m, cut_eq, roughFactor, energy, ← golden_eq F]
  --> ⊢ (if k = 0 then 392 * kb - 784 * kq * energyHigh - (factor_a k q + factor_b k q) - 784 * kq * energyLow else 64 * kq * (2 - 7 * (golden_a 0 + golden_b 0)) - (factor_a k q + factor_b k q) - 448 * kq * golden_m 0) = (if k = 0 then 392 * kb - 784 * kq * (energyHigh + energyLow) else 64 * kq * (2 - 7 * (golden_a 0 + golden_b 0 + golden_m 0))) - factor_a k q - factor_b k q
  split_ifs <;> ring

def coef (p i c : ℕ) : ℝ := high p i c + low p i c

lemma high_zero {p i c : ℕ} (h : reach i ≤ c) : high p i c = 0 := by rw [high, if_neg (by omega)]

lemma low_eq (p i c : ℕ) : coef p i c =
    if i < 16 then start p i c else if kept p i c = 1 then high p i c + numerator p i c / pivot (i - 16) else 0 := by
  rw [coef, low, cut_eq, ← numerator]
  --> ⊢ (high p i c + if i < 16 then start p i c - if c < reach i then high p i c else 0 else if kept p i c = 1 then numerator p i c / pivot (i - 16) else 0) = …
  split_ifs with a b d
  --> a : i < 16;  b : c < reach i  ⊢ high p i c + (start p i c - high p i c) = start p i c
  · ring
  --> a : i < 16;  b : ¬c < reach i  ⊢ high p i c + (start p i c - 0) = start p i c
  · simp [high_zero (not_lt.1 b)]
  --> a : ¬i < 16;  d : kept p i c = 1
  --> ⊢ high p i c + numerator p i c / pivot (i - 16) = high p i c + numerator p i c / pivot (i - 16)
  · rfl
  --> a : ¬i < 16;  d : ¬kept p i c = 1  ⊢ high p i c + 0 = 0
  · simp [high, d]

lemma table (F : Facts) {p : ℕ} (hp : p < 2) : Table (coef p) rows columns p := by
  obtain ⟨r, k, -⟩ := F.2.2.1
  --> r : 8 ≤ rows;  k : 2 ≤ columns
  refine ⟨hp, fun i c h => ?_, fun i c h => by rw [low_eq, if_pos h, start]; /-> i c : ℕ;  h : i < 16  ⊢ ↑(if i = 14 + p ∧ c = 1 then 2 else 0) = if i = 14 + p ∧ c = 1 then 2 else 0 -/ simp⟩
  --> i c : ℕ;  h : i < 14 ∨ 2 * rows ≤ i ∨ columns ≤ c ∨ c ≤ (i + p) % 2  ⊢ coef p i c = 0
  rw [low_eq]
  --> ⊢ (if i < 16 then start p i c else if kept p i c = 1 then high p i c + numerator p i c / pivot (i - 16) else 0) = 0
  split_ifs with a b
  --> a : i < 16  ⊢ start p i c = 0
  · rw [start, if_neg (by omega)]; /-> ⊢ ↑0 = 0 -/ simp
  --> a : ¬i < 16;  b : kept p i c = 1  ⊢ high p i c + numerator p i c / pivot (i - 16) = 0
  · rw [kept, if_neg (by omega)] at b; /-> b : 0 = 1 -/ omega
  --> a : ¬i < 16;  b : ¬kept p i c = 1  ⊢ 0 = 0
  · rfl

def around (p : ℕ) (T : ℕ → ℕ → ℝ) (j n : ℕ) : ℝ :=
  waves p j n (T (j + 12) (n + 1)) (T (j + 10) (n + 1)) (T (j + 8) (n + 1)) (T (j + 6) (n + 1)) (T (j + 4) (n + 1)) (T (j + 2) (n + 1))
    (T j (n + 1)) (T (j + 14) n) (T (j + 14) (n + 2)) (T (j + 12) n) (T (j + 12) (n + 2)) (T (j + 10) n) (T (j + 10) (n + 2))
    (T (j + 13) n) (T (j + 13) (n + 2)) (T (j + 11) n) (T (j + 11) (n + 2)) (T (j + 9) n) (T (j + 9) (n + 2))

def rhs (q p : ℕ) (T : ℕ → ℕ → ℝ) (j n : ℕ) : ℝ :=
  plain q j n (T (j + 15) (n + 1)) (T (j + 14) (n + 1)) (T (j + 13) (n + 1)) (around p T j n)

lemma rhs_eq (F : Facts) (q p j n : ℕ) (T : ℕ → ℕ → ℝ) (h : (j + p) % 2 ≤ n) :
    rhs q p T j n = 784 * kq * defect energy T j n + pivot j * T (j + 16) (n + 1) := by
  have k : (if 0 < n then kf else if (j + p) % 2 = 0 then 2 * kf else 0) = -784 * kq * (secondary / 16 / wt n) := by
    have := kq_pos
    --> this : 0 < kq
    rw [secondary_eq, wt, kf]
    --> ⊢ (if 0 < n then -49 * kb else if (j + p) % 2 = 0 then 2 * (-49 * kb) else 0) = -784 * kq * (kb / kq / 16 / if n = 0 then 1 / 2 else 1)
    split_ifs <;> first | omega | (field_simp; ring)
  have o : om ^ 2 = 31 - 11 * om := by rw [om, beta_eq]; /-> ⊢ (7 * beta - 2) ^ 2 = 31 - 11 * (7 * beta - 2) -/ linear_combination 49 * beta_sq
  have a : ka = primary * kq := by rw [primary_eq, div_mul_cancel₀ _ kq_pos.ne']
  have b : kb = secondary * kq := by rw [secondary_eq, div_mul_cancel₀ _ kq_pos.ne']
  simp only [rhs, around, waves, k, defect, o]
  simp only [plain, factor, factor_eq F, roughFactor, diagonal, drift, pivot, wave1, wave2, wave3, wave4, wave5, wave6, kd, ke, a, b,
    om, beta_eq, if_true, one_ne_zero, if_false]
  push_cast
  split_ifs <;> ring

lemma numerator_eq (F : Facts) (p j n : ℕ) (h : (j + p) % 2 ≤ n) :
    numerator p (j + 16) (n + 1) = 784 * kq * defect energy (coef p) j n + pivot j * low p (j + 16) (n + 1) := by
  have anti : Antitone reach := antitone_nat_of_succ_le fun i => by
    --> i : ℕ  ⊢ reach (i + 1) ≤ reach i
    by_cases k : i < 2 * highRows
    --> k : i < 2 * highRows
    · exact F.2.2.1.2.2.2 i k
    --> k : ¬i < 2 * highRows
    · rw [reach, if_neg (by omega)]; /-> ⊢ 0 ≤ reach i -/ omega
  have ex (q x1 x2 x3 r x0) : exact q j n x1 x2 x3 r x0 = plain q j n x1 x2 x3 r - pivot j * x0 := by
    simp only [exact, plain, factor]; ring
  have : ∃ q, numerator p (j + 16) (n + 1) = rhs q p (low p) j n + (rhs q p (high p) j n - pivot j * high p (j + 16) (n + 1)) := by
    refine ⟨level ((j + 16) / 8) (n + 1), ?_⟩
    --> ⊢ numerator p (j + 16) (n + 1) = rhs (level ((j + 16) / 8) (n + 1)) p (low p) j n + (rhs (level ((j + 16) / 8) (n + 1)) p (high p) j n - pivot j * high p (j + 16) (n + 1))
    simp only [numerator, Nat.add_sub_cancel, ex, Nat.reduceSubDiff]
    split_ifs with k
    --> k : n + 1 ≤ reach j ∧ 0 < reach j  ⊢ (long)
    · rfl
    --> k : ¬(n + 1 ≤ reach j ∧ 0 < reach j)  ⊢ (long)
    · have z (i c) (hi : j ≤ i) (hc : n ≤ c) : high p i c = 0 := high_zero (by have := anti hi; /-> i c : ℕ;  hi : j ≤ i;  hc : n ≤ c;  this : reach i ≤ reach j  ⊢ reach i ≤ c -/ omega)
      have : rhs (level ((j + 16) / 8) (n + 1)) p (high p) j n = 0 := by simp [rhs, around, z, plain, waves, drift]
      rw [this, z _ _ (by omega) (by omega), mul_zero, sub_zero, add_zero]; rfl
  obtain ⟨q, e⟩ := this
  --> q : ℕ
  --> e : numerator p (j + 16) (n + 1) = rhs q p (low p) j n + (rhs q p (high p) j n - pivot j * high p (j + 16) (n + 1))
  rw [e, rhs_eq F _ _ _ _ _ h, rhs_eq F _ _ _ _ _ h]
  --> ⊢ 784 * kq * defect energy (low p) j n + pivot j * low p (j + 16) (n + 1) + (784 * kq * defect energy (high p) j n + pivot j * high p (j + 16) (n + 1) - pivot j * high p (j + 16) (n + 1)) = …
  simp only [defect, coef]
  split_ifs <;> ring

def dropped (p j n : ℕ) : ℝ := if kept p (j + 16) (n + 1) = 1 then 0 else |numerator p (j + 16) (n + 1)| / (784 * kq)

lemma dropped_nonneg (p j n : ℕ) : 0 ≤ dropped p j n := by have := kq_pos; unfold dropped; /-> this : 0 < kq  ⊢ 0 ≤ if kept p (j + 16) (n + 1) = 1 then 0 else |numerator p (j + 16) (n + 1)| / (784 * kq) -/ positivity

lemma defect_le (F : Facts) (p j n : ℕ) (h : (j + p) % 2 ≤ n) : |defect energy (coef p) j n| ≤ dropped p j n := by
  have k := kq_pos
  --> k : 0 < kq
  have a := numerator_eq F p j n h
  --> a : numerator p (j + 16) (n + 1) = 784 * kq * defect energy (coef p) j n + pivot j * low p (j + 16) (n + 1)
  have b := low_eq p (j + 16) (n + 1)
  --> b : coef p (j + 16) (n + 1) = if j + 16 < 16 then start p (j + 16) (n + 1) else if kept p (j + 16) (n + 1) = 1 then high p (j + 16) (n + 1) + numerator p (j + 16) (n + 1) / pivot (j + 16 - 16) else 0
  have p0 : 0 < pivot j := by unfold pivot kd; /-> ⊢ 0 < 64 * kq * ↑((j + 1) * (j + 2)) -/ positivity
  rw [if_neg (by omega), Nat.add_sub_cancel, coef] at b
  --> b : high p (j + 16) (n + 1) + low p (j + 16) (n + 1) = if kept p (j + 16) (n + 1) = 1 then high p (j + 16) (n + 1) + numerator p (j + 16) (n + 1) / pivot j else 0
  unfold dropped
  --> ⊢ |defect energy (coef p) j n| ≤ if kept p (j + 16) (n + 1) = 1 then 0 else |numerator p (j + 16) (n + 1)| / (784 * kq)
  split_ifs at b ⊢ with c
  --> c : kept p (j + 16) (n + 1) = 1
  --> b : high p (j + 16) (n + 1) + low p (j + 16) (n + 1) = high p (j + 16) (n + 1) + numerator p (j + 16) (n + 1) / pivot j
  --> ⊢ |defect energy (coef p) j n| ≤ 0
  · rw [add_left_cancel b, mul_div_cancel₀ _ p0.ne'] at a
    --> a : numerator p (j + 16) (n + 1) = 784 * kq * defect energy (coef p) j n + numerator p (j + 16) (n + 1)
    simpa [k.ne'] using a
  --> c : ¬kept p (j + 16) (n + 1) = 1;  b : high p (j + 16) (n + 1) + low p (j + 16) (n + 1) = 0
  --> ⊢ |defect energy (coef p) j n| ≤ |numerator p (j + 16) (n + 1)| / (784 * kq)
  · rw [high, if_neg (by omega), zero_add] at b
    --> b : low p (j + 16) (n + 1) = 0
    rw [a, b, mul_zero, add_zero, abs_mul, abs_of_pos (by positivity : 0 < 784 * kq), mul_div_cancel_left₀ _ (by positivity)]

lemma residual_ge {p : ℕ} (hp : p < 2) :
    ∑ n ∈ range columns, ∑ j ∈ range (2 * rows), dropped p j n * tEdge ^ (j / 2) ≤ residual := by
  have t : 0 ≤ tEdge := by unfold tEdge; /-> ⊢ 0 ≤ 2 - 2 * cos (π / 7) -/ linarith [cos_le_one (π / 7)]
  have : residual = ∑ n ∈ range columns, ∑ p ∈ range 2, ∑ j ∈ range (2 * rows), dropped p j n * tEdge ^ (j / 2) := by
    simp only [residual, sum_div]
    --> ⊢ ∑ x ∈ range columns, ∑ x_1 ∈ range 2, ∑ i ∈ range (2 * rows), (if kept x_1 (i + 16) (x + 1) = 1 then 0 else |numerator x_1 (i + 16) (x + 1)| * edgePower (i / 2)) / (784 * kq) = …
    refine sum_congr rfl fun n _ => sum_congr rfl fun p _ => sum_congr rfl fun j _ => ?_
    --> hp : p✝ < 2;  n : ℕ;  x✝² : n ∈ range columns;  x✝¹ : p ∈ range 2;  j : ℕ;  x✝ : j ∈ range (2 * rows)
    --> ⊢ (if kept p (j + 16) (n + 1) = 1 then 0 else |numerator p (j + 16) (n + 1)| * edgePower (j / 2)) / (784 * kq) = dropped p j n * tEdge ^ (j / 2)
    unfold dropped edgePower edge tEdge; /-> ⊢ (if kept p (j + 16) (n + 1) = 1 then 0 else |numerator p (j + 16) (n + 1)| * (2 - 2 * cos (π / 7)) ^ (j / 2)) / (784 * kq) = (if kept p (j + 16) (n + 1) = 1 then 0 else |numerator p (j + 16) (n + 1)| / (784 * kq)) * (2 - 2 * cos (π / 7)) ^ (j / 2) -/ split_ifs <;> ring
  rw [this]
  --> ⊢ … ≤ ∑ n ∈ range columns, ∑ p ∈ range 2, ∑ j ∈ range (2 * rows), dropped p j n * tEdge ^ (j / 2)
  exact sum_le_sum fun n _ => single_le_sum (f := fun p => ∑ j ∈ range (2 * rows), dropped p j n * tEdge ^ (j / 2))
    (fun p _ => sum_nonneg fun j _ => mul_nonneg (dropped_nonneg p j n) (by positivity)) (mem_range.2 hp)

lemma step_zero : step 0 = π / 7 := by rw [step]; /-> ⊢ (if 0 < 2 then roughAngle 0 else 128 * step (0 - 1)) = π / 7 -/ simp [roughAngle]

lemma basis_eq (F : Facts) (j : ℕ) : basis_a j + basis_b j + basis_m j = base j := by
  have c := turn_eq F 0 1 0 (by omega); have s := turn_eq F 0 1 1 (by omega)
  --> c : turn_a 0 1 0 + turn_b 0 1 0 + turn_m 0 1 0 = trig 0 (↑1 * step 0)
  --> s : turn_a 0 1 1 + turn_b 0 1 1 + turn_m 0 1 1 = trig 1 (↑1 * step 0)
  simp [trig, step_zero] at c s
  --> c : turn_a 0 1 0 + turn_b 0 1 0 + turn_m 0 1 0 = cos (π / 7)
  --> s : turn_a 0 1 1 + turn_b 0 1 1 + turn_m 0 1 1 = sin (π / 7)
  induction j using Nat.twoStepInduction with
  --> ⊢ basis_a 0 + basis_b 0 + basis_m 0 = base 0
  | zero => rw [basis_m]; /-> ⊢ (basis_a 0 + basis_b 0 + if 0 = 0 then 1 - (basis_a 0 + basis_b 0) else if 0 = 1 then turn_a 0 1 1 + turn_b 0 1 1 - (basis_a 0 + basis_b 0) + turn_m 0 1 1 else times (basis_a (0 - 2)) (basis_b (0 - 2)) (basis_m (0 - 2)) (2 - 2 * turn_a 0 1 0) (-2 * turn_b 0 1 0) (-2 * turn_m 0 1 0) (basis_a 0 + basis_b 0)) = base 0 -/ simp [base]
  --> ⊢ basis_a 1 + basis_b 1 + basis_m 1 = base 1
  | one => rw [basis_m]; simp [base]; /-> ⊢ basis_a 1 + basis_b 1 + (turn_a 0 1 1 + turn_b 0 1 1 - (basis_a 1 + basis_b 1) + turn_m 0 1 1) = sin (π / 7) -/ linarith
  | more j ih _ =>
    --> ih : basis_a j + basis_b j + basis_m j = base j
    --> a✝ : basis_a (j + 1) + basis_b (j + 1) + basis_m (j + 1) = base (j + 1)
    --> ⊢ basis_a (j + 2) + basis_b (j + 2) + basis_m (j + 2) = base (j + 2)
    rw [basis_m, if_neg (by omega), if_neg (by omega), times_eq, Nat.add_sub_cancel, ih]
    --> ⊢ basis_a (j + 2) + basis_b (j + 2) + (base j * (2 - 2 * turn_a 0 1 0 + -2 * turn_b 0 1 0 + -2 * turn_m 0 1 0) - (basis_a (j + 2) + basis_b (j + 2))) = base (j + 2)
    simp only [base, Nat.add_mod_right, Nat.add_div_right _ two_pos, pow_succ]
    --> ⊢ basis_a (j + 2) + basis_b (j + 2) + (tEdge ^ (j / 2) * sin (π / 7) ^ (j % 2) * … - (basis_a (j + 2) + basis_b (j + 2))) = tEdge ^ (j / 2) * tEdge * sin (π / 7) ^ (j % 2)
    generalize tEdge ^ (j / 2) = x
    --> x : ℝ
    --> ⊢ basis_a (j + 2) + basis_b (j + 2) + (x * sin (π / 7) ^ (j % 2) * … - (basis_a (j + 2) + basis_b (j + 2))) = x * tEdge * sin (π / 7) ^ (j % 2)
    rw [tEdge, ← c]; /-> ⊢ … = x * (2 - 2 * (turn_a 0 1 0 + turn_b 0 1 0 + turn_m 0 1 0)) * sin (π / 7) ^ (j % 2) -/ ring

lemma edge_cubic : tEdge ^ 3 = 5 * tEdge ^ 2 - 6 * tEdge + 1 := by
  have a := cos_pi_sub (3 * (π / 7))
  --> a : cos (π - 3 * (π / 7)) = -cos (3 * (π / 7))
  rw [show π - 3 * (π / 7) = 2 * (2 * (π / 7)) by ring, cos_two_mul, cos_two_mul, cos_three_mul] at a
  --> a : 2 * (2 * cos (π / 7) ^ 2 - 1) ^ 2 - 1 = -(4 * cos (π / 7) ^ 3 - 3 * cos (π / 7))
  have b : 0 < cos (π / 7) := cos_pos_of_mem_Ioo ⟨by linarith [pi_pos], by linarith [pi_pos]⟩
  refine mul_left_cancel₀ (by positivity : cos (π / 7) + 1 ≠ 0) ?_
  --> ⊢ (cos (π / 7) + 1) * tEdge ^ 3 = (cos (π / 7) + 1) * (5 * tEdge ^ 2 - 6 * tEdge + 1)
  unfold tEdge; /-> ⊢ (cos (π / 7) + 1) * (2 - 2 * cos (π / 7)) ^ 3 = (cos (π / 7) + 1) * (5 * (2 - 2 * cos (π / 7)) ^ 2 - 6 * (2 - 2 * cos (π / 7)) + 1) -/ linear_combination -a

lemma cubic_eq (r : ℕ) : tEdge * (cubic r 0 + cubic r 1 * tEdge + cubic r 2 * tEdge ^ 2) = tEdge ^ r := by
  induction r with
  --> ⊢ tEdge * (cubic 0 0 + cubic 0 1 * tEdge + cubic 0 2 * tEdge ^ 2) = tEdge ^ 0
  | zero => rw [cubic.eq_1 0 0, cubic.eq_1 0 1, cubic.eq_1 0 2]; norm_num; /-> ⊢ tEdge * (6 + -(5 * tEdge) + tEdge ^ 2) = 1 -/ linear_combination edge_cubic
  | succ r ih =>
    --> ih : tEdge * (cubic r 0 + cubic r 1 * tEdge + cubic r 2 * tEdge ^ 2) = tEdge ^ r
    --> ⊢ tEdge * (cubic (r + 1) 0 + cubic (r + 1) 1 * tEdge + cubic (r + 1) 2 * tEdge ^ 2) = tEdge ^ (r + 1)
    rw [cubic.eq_1 _ 0, cubic.eq_1 (r + 1) 1, cubic.eq_1 (r + 1) 2]; norm_num
    --> ⊢ tEdge * (cubic r 2 + (cubic r 0 + -(6 * cubic r 2)) * tEdge + (cubic r 1 + 5 * cubic r 2) * tEdge ^ 2) = tEdge ^ (r + 1)
    linear_combination tEdge * ih - tEdge * cubic r 2 * edge_cubic

lemma mix_eq {d e r : ℕ} (hd : d < 2) (he : e < 2) (hr : r < 16) (q : ℕ) :
    ∑ s ∈ range 3, mix d e (16 * q + r) s * base (2 * (16 * q + s) + (e + d) % 2) = (if d = 0 then base else base') (2 * (16 * q + r) + e) := by
  have t0 : tEdge ≠ 0 := fun h => by simpa [h] using edge_cubic
  have c (r) : cubic r 0 = tEdge ^ r / tEdge - cubic r 1 * tEdge - cubic r 2 * tEdge ^ 2 := by rw [← cubic_eq r]; field_simp; /-> ⊢ cubic r 0 = cubic r 0 + tEdge * cubic r 1 + tEdge ^ 2 * cubic r 2 - tEdge * cubic r 1 - tEdge ^ 2 * cubic r 2 -/ ring
  have b0 (m) : base (2 * m) = tEdge ^ m := by simp [base]
  have b1 (m) : base (2 * m + 1) = tEdge ^ m * sin (π / 7) := by simp [base, show (2 * m + 1) / 2 = m by omega]
  have d0 (m) : base' (2 * m) = 2 * m * tEdge ^ m / tEdge * sin (π / 7) := by
    rcases m with _ | m
    --> ⊢ base' (2 * 0) = 2 * ↑0 * tEdge ^ 0 / tEdge * sin (π / 7)
    · simp [base']
    --> ⊢ base' (2 * (m + 1)) = 2 * ↑(m + 1) * tEdge ^ (m + 1) / tEdge * sin (π / 7)
    · simp only [base', show 2 * (m + 1) - 1 = 2 * m + 1 by omega, b1, Nat.mul_mod_right]; push_cast; field_simp; /-> ⊢ sin (π / 7) * (2 * (↑m + 1) * tEdge ^ m * 4 - 0 * (2 * (↑m + 1) + 1) * tEdge ^ (m + 1)) * tEdge = 2 * (↑m + 1) * sin (π / 7) * 4 * tEdge ^ (m + 1) -/ ring
  have d1 (m) : base' (2 * m + 1) = (2 * m + 1 - (m + 1) / 2 * tEdge) * tEdge ^ m := by
    rw [base', Nat.add_sub_cancel, show 2 * m + 1 + 1 = 2 * (m + 1) by ring, b0, b0]; simp; /-> ⊢ (2 * ↑m + 1) * tEdge ^ m - 2 * (↑m + 1) / 4 * tEdge ^ (m + 1) = … -/ ring
  simp only [mix, show (16 * q + r) % 16 = r by omega, sum_range_succ, sum_range_zero]
  interval_cases d <;> interval_cases e <;>
    (simp only [Nat.reduceAdd, Nat.reduceMod, add_zero, if_true, one_ne_zero, if_false, b0, b1, d0, d1, c]; push_cast; field_simp; ring)

lemma sum_blocks (f : ℕ → ℝ) (M : ℕ) : ∑ q ∈ range M, ∑ r ∈ range 16, f (16 * q + r) = ∑ m ∈ range (16 * M), f m := by
  induction M with
  --> ⊢ ∑ q ∈ range 0, ∑ r ∈ range 16, f (16 * q + r) = ∑ m ∈ range (16 * 0), f m
  | zero => simp
  --> ih : ∑ q ∈ range M, ∑ r ∈ range 16, f (16 * q + r) = ∑ m ∈ range (16 * M), f m
  --> ⊢ ∑ q ∈ range (M + 1), ∑ r ∈ range 16, f (16 * q + r) = ∑ m ∈ range (16 * (M + 1)), f m
  | succ M ih => rw [sum_range_succ, ih, mul_add, sum_range_add]

lemma total_eq (F : Facts) (n : ℕ) {f e : ℕ} (hf : f < 3) (he : e < 2) :
    total_a n f e + total_b n f e + total_m n f e = colSum (coef (min f 1)) rows (if f / 2 = 0 then base else base') e n := by
  have w (j) : weight_a (f / 2) j + weight_b (f / 2) j + weight_m (f / 2) j = (if f / 2 = 0 then base else base') j := by
    simp only [weight_a, weight_b, weight_m]
    --> ⊢ (((if f / 2 = 0 then basis_a j else ↑j * basis_a (j - 1) - ↑(j % 2 * (j + 1)) / 4 * basis_a (j + 1)) + if f / 2 = 0 then basis_b j else ↑j * basis_b (j - 1) - ↑(j % 2 * (j + 1)) / 4 * basis_b (j + 1)) + if f / 2 = 0 then basis_m j else ↑j * basis_m (j - 1) - ↑(j % 2 * (j + 1)) / 4 * basis_m (j + 1)) = …
    split_ifs
    --> h✝ : f / 2 = 0  ⊢ basis_a j + basis_b j + basis_m j = base j
    · exact basis_eq F j
    --> h✝ : ¬f / 2 = 0  ⊢ … + (↑j * basis_b (j - 1) - …) + (↑j * basis_m (j - 1) - …) = base' j
    · simp only [base', ← basis_eq F]; /-> ⊢ … = ↑j * (basis_a (j - 1) + basis_b (j - 1) + basis_m (j - 1)) - ↑(j % 2 * (j + 1)) / 4 * (basis_a (j + 1) + basis_b (j + 1) + basis_m (j + 1)) -/ ring
  have l : ∑ q ∈ range (rows / 16), ∑ s ∈ range 3, (∑ r ∈ range 16, mix (f / 2) e (16 * q + r) s * low (min f 1) (2 * (16 * q + r) + e + 14) (n + 1))
      * base (2 * (16 * q + s) + (e + f / 2) % 2) = colSum (low (min f 1)) rows (if f / 2 = 0 then base else base') e n := by
    conv_rhs => rw [colSum, ← Nat.mul_div_cancel' (Nat.dvd_of_mod_eq_zero F.2.2.2.2.2.2.2.1), ← sum_blocks]
    --> ⊢ … = ∑ q ∈ range (rows / 16), ∑ r ∈ range 16, low (min f 1) (2 * (16 * q + r) + e + 14) (n + 1) * (if f / 2 = 0 then base else base') (2 * (16 * q + r) + e)
    refine sum_congr rfl fun q _ => ?_
    --> q : ℕ;  x✝ : q ∈ range (rows / 16)
    --> ⊢ ∑ s ∈ range 3, (∑ r ∈ range 16, mix (f / 2) e (16 * q + r) s * low (min f 1) (2 * (16 * q + r) + e + 14) (n + 1)) * base (2 * (16 * q + s) + (e + f / 2) % 2) = ∑ r ∈ range 16, low (min f 1) (2 * (16 * q + r) + e + 14) (n + 1) * (if f / 2 = 0 then base else base') (2 * (16 * q + r) + e)
    simp only [sum_mul]; rw [sum_comm]
    --> ⊢ ∑ y ∈ range 16, ∑ x ∈ range 3, mix (f / 2) e (16 * q + y) x * low (min f 1) (2 * (16 * q + y) + e + 14) (n + 1) * base (2 * (16 * q + x) + (e + f / 2) % 2) = …
    refine sum_congr rfl fun r hr => ?_
    --> r : ℕ;  hr : r ∈ range 16
    --> ⊢ ∑ x ∈ range 3, mix (f / 2) e (16 * q + r) x * … * base (2 * (16 * q + x) + (e + f / 2) % 2) = low (min f 1) (2 * (16 * q + r) + e + 14) (n + 1) * …
    rw [← mix_eq (by omega) he (mem_range.1 hr), mul_sum]
    --> ⊢ … = ∑ i ∈ range 3, … * (mix (f / 2) e (16 * q + r) i * base (2 * (16 * q + i) + (e + f / 2) % 2))
    exact sum_congr rfl fun s _ => by ring
  have h (g : ℕ → ℝ) : ∑ m ∈ range highRows, (if n + 1 < reach (2 * m + e + 14) then high (min f 1) (2 * m + e + 14) (n + 1) * g m else 0)
      = ∑ m ∈ range rows, high (min f 1) (2 * m + e + 14) (n + 1) * g m := by
    refine sum_subset_zero_on_sdiff (range_mono F.2.2.1.2.2.1) (fun m hm => ?_) fun m _ => ?_
    --> m : ℕ;  hm : m ∈ range rows \ range highRows  ⊢ high (min f 1) (2 * m + e + 14) (n + 1) * g m = 0
    · simp at hm; rw [high_zero, zero_mul]; /-> hm : m < rows ∧ highRows ≤ m  ⊢ reach (2 * m + e + 14) ≤ n + 1 -/ rw [reach, if_neg] <;> omega
    --> m : ℕ;  x✝ : m ∈ range highRows  ⊢ (if n + 1 < reach (2 * m + e + 14) then … else 0) = …
    · split_ifs with k
      --> k : n + 1 < reach (2 * m + e + 14)
      --> ⊢ high (min f 1) (2 * m + e + 14) (n + 1) * g m = high (min f 1) (2 * m + e + 14) (n + 1) * g m
      · rfl
      --> k : ¬n + 1 < reach (2 * m + e + 14)  ⊢ 0 = high (min f 1) (2 * m + e + 14) (n + 1) * g m
      · rw [high_zero (by omega), zero_mul]
  simp only [total_a, total_b, total_m, h, cut_eq, basis, basis_eq F, l]
  --> ⊢ ∑ m ∈ range rows, high (min f 1) (2 * m + e + 14) (n + 1) * weight_a (f / 2) (2 * m + e) + ∑ m ∈ range rows, high (min f 1) (2 * m + e + 14) (n + 1) * weight_b (f / 2) (2 * m + e) + (∑ m ∈ range rows, high (min f 1) (2 * m + e + 14) (n + 1) * weight_m (f / 2) (2 * m + e) + colSum (low (min f 1)) rows (if f / 2 = 0 then base else base') e n) = …
  simp only [colSum, ← sum_add_distrib, ← w]
  exact sum_congr rfl fun m _ => by unfold coef; /-> m : ℕ;  x✝ : m ∈ range rows  ⊢ … + … + (… + low (min f 1) (2 * m + e + 14) (n + 1) * (weight_a (f / 2) (2 * m + e) + weight_b (f / 2) (2 * m + e) + weight_m (f / 2) (2 * m + e))) = (high (min f 1) (2 * m + e + 14) (n + 1) + low (min f 1) (2 * m + e + 14) (n + 1)) * (weight_a (f / 2) (2 * m + e) + weight_b (f / 2) (2 * m + e) + weight_m (f / 2) (2 * m + e)) -/ ring

def val (n f e : ℕ) : ℝ := value_a n f e + value_b n f e + value_m n f e

lemma val_eq (F : Facts) (n f e : ℕ) (h : f < 2) (he : e < 2) : val n f e = colSum (coef f) rows base e n := by
  have := total_eq F n (f := f) (by omega) he
  --> this : total_a n f e + total_b n f e + total_m n f e = colSum (coef (min f 1)) rows (if f / 2 = 0 then base else base') e n
  rw [if_pos (by omega), min_eq_left (by omega)] at this
  --> this : total_a n f e + total_b n f e + total_m n f e = colSum (coef f) rows base e n
  rw [val, value_m, if_pos h]; /-> ⊢ value_a n f e + value_b n f e + (total_a n f e - (value_a n f e + value_b n f e) + total_b n f e + total_m n f e) = colSum (coef f) rows base e n -/ linarith

lemma val_two (F : Facts) (n e : ℕ) (he : e < 2) :
    val n 2 e = colSum (coef 1) rows base' e n + sign e * n * om * colSum (coef 1) rows base (1 - e) n := by
  have := total_eq F n (f := 2) (by omega) he
  --> this : total_a n 2 e + total_b n 2 e + total_m n 2 e = colSum (coef (min 2 1)) rows (if 2 / 2 = 0 then base else base') e n
  rw [if_neg (by omega), min_eq_right (by omega)] at this
  --> this : total_a n 2 e + total_b n 2 e + total_m n 2 e = colSum (coef 1) rows base' e n
  rw [← this, ← val_eq F n 1 _ (by omega) (by omega), val, value_m, if_neg (by omega), combine, val, om, beta_eq, ← golden_eq F]
  norm_num; ring

def four (n f c : ℕ) : ℝ := fourier_a n f c + fourier_b n f c + fourier_m n f c

/-- The first `k` Fourier modes of entry `f` of the half cell's transfer matrix. -/
def model (k f : ℕ) (θ : ℝ) : ℝ := ∑ n ∈ range k, (four n f 0 * cos (n * θ) + four n f 1 * sin (n * θ))

lemma four_eq (F : Facts) (n f : ℕ) (θ : ℝ) : four n f 0 * cos (n * (θ + π * beta)) + four n f 1 * sin (n * (θ + π * beta)) =
    wt n * (val n f 0 * cos (n * om * (π / 7) + (n * θ - (min f 1 : ℕ) * (π / 2)))
      - val n f 1 * sin (n * om * (π / 7) + (n * θ - (min f 1 : ℕ) * (π / 2)))) := by
  have a (x) : n * om * (π / 7) + (n * θ - x) = n * (θ + π * beta) - (2 * (n % 7) : ℕ) * step 0 - (n / 7 : ℕ) * (2 * π) - x := by
    have : (n : ℝ) = (n % 7 : ℕ) + 7 * (n / 7 : ℕ) := by exact_mod_cast (Nat.mod_add_div n 7).symm
    rw [step_zero, om, beta_eq]; push_cast; /-> ⊢ ↑n * (7 * beta - 2) * (π / 7) + (↑n * θ - x) = ↑n * (θ + π * beta) - 2 * ↑(n % 7) * (π / 7) - ↑(n / 7) * (2 * π) - x -/ linear_combination (-2 * π / 7) * this
  simp (disch := omega) only [four, fourier_m, cut_eq, times2_eq, add_sub_cancel, turn_eq F, a]
  generalize n * (θ + π * beta) = x, (2 * (n % 7) : ℕ) * step 0 = y
  --> x y : ℝ  ⊢ (long)
  have w : (if n = 0 then (0.5 : ℝ) else 1) = wt n := by unfold wt; /-> ⊢ (if n = 0 then 0.5 else 1) = if n = 0 then 1 / 2 else 1 -/ norm_num
  simp only [mode_a, mode_b, mode_m, w, cos_sub _ (_ * (π / 2)), sin_sub _ (_ * (π / 2)), cos_sub_nat_mul_two_pi, sin_sub_nat_mul_two_pi]
  rcases f with _ | f <;> simp [trig, sign, val, cos_sub, sin_sub] <;> ring

lemma half_cell (F : Facts) {θ : ℝ} {φ φ' : ℝ → ℝ} (s : Sol (cellQ energy θ) φ φ') :
    ∃ G : ℕ → ℝ, (∀ f < 3, |model columns f (θ + π * beta) - G f| ≤ cellError) ∧
      φ (π / 2) = G 0 * φ 0 + G 1 * (7 / 2 * φ' 0) ∧ φ 0 = G 2 * φ (π / 2) - G 1 * (7 / 2 * φ' (π / 2)) := by
  obtain ⟨h0, h1, -⟩ := F.2.2.2.2.1
  --> h0 : 0 ≤ energy;  h1 : energy ≤ depth
  rw [depth_eq] at h1
  --> h1 : energy ≤ Lattice1D.depth
  have ex := exists_sol (q := cellQ energy θ) (by unfold cellQ; fun_prop) one_le_depth (cellQ_le h0 h1 θ) 0
  --> ex : ∀ (y y' : ℝ), ∃ u u', Sol (cellQ energy θ) u u' ∧ u 0 = y ∧ u' 0 = y'
  obtain ⟨C, C', hC, C0, C1⟩ := ex 1 0
  --> C C' : ℝ → ℝ;  hC : Sol (cellQ energy θ) C C';  C0 : C 0 = 1;  C1 : C' 0 = 0
  obtain ⟨S, S', hS, S0, S1⟩ := ex 0 (2 / 7)
  --> S S' : ℝ → ℝ;  hS : Sol (cellQ energy θ) S S';  S0 : S 0 = 0;  S1 : S' 0 = 2 / 7
  obtain ⟨a, -⟩ := (table F two_pos).near h0 h1 (dropped_nonneg 0) (defect_le F 0) hC (by simpa) (by simpa) (residual_ge two_pos)
  --> a : |∑ n ∈ range columns, wt n * (colSum (coef 0) rows base 0 n * cos ((fun n => ↑n * om * (π / 7) + (↑n * θ - ↑0 * (π / 2))) n) - colSum (coef 0) rows base 1 n * sin ((fun n => ↑n * om * (π / 7) + (↑n * θ - ↑0 * (π / 2))) n)) - C (π / 2)| ≤ residual * rexp (Lattice1D.depth * (π / 2))
  obtain ⟨b, c⟩ := (table F one_lt_two).near h0 h1 (dropped_nonneg 1) (defect_le F 1) hS (by simpa) (by simpa) (residual_ge one_lt_two)
  --> b : |∑ n ∈ range columns, wt n * (colSum (coef 1) rows base 0 n * cos ((fun n => ↑n * om * (π / 7) + (↑n * θ - ↑1 * (π / 2))) n) - colSum (coef 1) rows base 1 n * sin ((fun n => ↑n * om * (π / 7) + (↑n * θ - ↑1 * (π / 2))) n)) - S (π / 2)| ≤ residual * rexp (Lattice1D.depth * (π / 2))
  --> c : |(∑ n ∈ range columns, wt n * ((colSum (coef 1) rows base' 0 n - ↑n * om * colSum (coef 1) rows base 1 n) * cos ((fun n => ↑n * om * (π / 7) + (↑n * θ - ↑1 * (π / 2))) n) - (colSum (coef 1) rows base' 1 n + ↑n * om * colSum (coef 1) rows base 0 n) * sin ((fun n => ↑n * om * (π / 7) + (↑n * θ - ↑1 * (π / 2))) n))) * (2 / 7) - S' (π / 2)| ≤ residual * rexp (Lattice1D.depth * (π / 2))
  have e0 := (abs_nonneg _).trans a
  --> e0 : 0 ≤ residual * rexp (Lattice1D.depth * (π / 2))
  have e : 4 * (residual * exp (Lattice1D.depth * (π / 2))) ≤ cellError := by
    have := nonneg_of_mul_nonneg_left e0 (exp_pos _)
    --> this : 0 ≤ residual
    rw [cellError, depth_eq, mul_assoc]; gcongr 4 * (_ * exp ?_)
    --> ⊢ Lattice1D.depth * (π / 2) ≤ 2 * Lattice1D.depth
    nlinarith [one_le_depth, pi_le_four]
  have w1 := s.wronskian_const hC 0 (π / 2); have w2 := s.wronskian_const hS 0 (π / 2); have w3 := hS.wronskian_const hC 0 (π / 2)
  --> w1 : φ' 0 * C 0 - φ 0 * C' 0 = φ' (π / 2) * C (π / 2) - φ (π / 2) * C' (π / 2)
  --> w2 : φ' 0 * S 0 - φ 0 * S' 0 = φ' (π / 2) * S (π / 2) - φ (π / 2) * S' (π / 2)
  --> w3 : S' 0 * C 0 - S 0 * C' 0 = S' (π / 2) * C (π / 2) - S (π / 2) * C' (π / 2)
  simp only [C0, C1, S0, S1] at w1 w2 w3
  --> w1 : φ' 0 * 1 - φ 0 * 0 = φ' (π / 2) * C (π / 2) - φ (π / 2) * C' (π / 2)
  --> w2 : φ' 0 * 0 - φ 0 * (2 / 7) = φ' (π / 2) * S (π / 2) - φ (π / 2) * S' (π / 2)
  --> w3 : 2 / 7 * 1 - 0 * 0 = S' (π / 2) * C (π / 2) - S (π / 2) * C' (π / 2)
  refine ⟨fun f => if f = 0 then C (π / 2) else if f = 1 then S (π / 2) else 7 / 2 * S' (π / 2), fun f hf => ?_, ?_, ?_⟩
  --> f : ℕ;  hf : f < 3
  --> ⊢ |model columns f (θ + π * beta) - (fun f => if f = 0 then C (π / 2) else if f = 1 then S (π / 2) else 7 / 2 * S' (π / 2)) f| ≤ cellError
  · simp only [model, four_eq F]
    --> ⊢ |∑ x ∈ range columns, wt x * (val x f 0 * cos (↑x * om * (π / 7) + (↑x * θ - ↑(min f 1) * (π / 2))) - val x f 1 * sin (↑x * om * (π / 7) + (↑x * θ - ↑(min f 1) * (π / 2)))) - …| ≤ cellError
    interval_cases f
    --> hf : 0 < 3
    --> ⊢ |∑ x ∈ range columns, wt x * (val x 0 0 * cos (↑x * om * (π / 7) + (↑x * θ - ↑(min 0 1) * (π / 2))) - val x 0 1 * sin (↑x * om * (π / 7) + (↑x * θ - ↑(min 0 1) * (π / 2)))) - if 0 = 0 then C (π / 2) else if 0 = 1 then S (π / 2) else 7 / 2 * S' (π / 2)| ≤ cellError
    · simp (disch := omega) only [val_eq F _ 0 _ two_pos]
      --> ⊢ |∑ x ∈ range columns, wt x * (colSum (coef 0) rows base 0 x * … - colSum (coef 0) rows base 1 x * …) - if True then C (π / 2) else …| ≤ cellError
      exact a.trans (by linarith)
    --> hf : 1 < 3
    --> ⊢ |∑ x ∈ range columns, wt x * (val x 1 0 * cos (↑x * om * (π / 7) + (↑x * θ - ↑(min 1 1) * (π / 2))) - val x 1 1 * sin (↑x * om * (π / 7) + (↑x * θ - ↑(min 1 1) * (π / 2)))) - if 1 = 0 then C (π / 2) else if 1 = 1 then S (π / 2) else 7 / 2 * S' (π / 2)| ≤ cellError
    · simp (disch := omega) only [val_eq F _ 1 _ one_lt_two]
      --> ⊢ |∑ x ∈ range columns, wt x * (colSum (coef 1) rows base 0 x * … - colSum (coef 1) rows base 1 x * …) - if 1 = 0 then C (π / 2) else if True then S (π / 2) else 7 / 2 * S' (π / 2)| ≤ cellError
      exact b.trans (by linarith)
    --> hf : 2 < 3
    --> ⊢ |∑ x ∈ range columns, wt x * (val x 2 0 * cos (↑x * om * (π / 7) + (↑x * θ - ↑(min 2 1) * (π / 2))) - val x 2 1 * sin (↑x * om * (π / 7) + (↑x * θ - ↑(min 2 1) * (π / 2)))) - if 2 = 0 then C (π / 2) else if 2 = 1 then S (π / 2) else 7 / 2 * S' (π / 2)| ≤ cellError
    · simp (disch := omega) only [val_two F, sign, show min 2 1 = 1 from rfl, if_true, one_ne_zero, if_false, neg_mul, one_mul, ← sub_eq_add_neg,
        Nat.sub_zero, Nat.sub_self, OfNat.ofNat_ne_zero, OfNat.ofNat_ne_one]
      --> ⊢ |∑ x ∈ range columns, wt x * ((colSum (coef 1) rows base' 0 x - ↑x * om * colSum (coef 1) rows base 1 x) * cos (↑x * om * (π / 7) + (↑x * θ - ↑1 * (π / 2))) - (colSum (coef 1) rows base' 1 x + ↑x * om * colSum (coef 1) rows base 0 x) * sin (↑x * om * (π / 7) + (↑x * θ - ↑1 * (π / 2)))) - 7 / 2 * S' (π / 2)| ≤ cellError
      rw [abs_le] at c ⊢
      --> c : -(residual * rexp (Lattice1D.depth * (π / 2))) ≤ … ∧ (∑ n ∈ range columns, wt n * ((colSum (coef 1) rows base' 0 n - ↑n * om * colSum (coef 1) rows base 1 n) * cos ((fun n => ↑n * om * (π / 7) + (↑n * θ - ↑1 * (π / 2))) n) - (colSum (coef 1) rows base' 1 n + ↑n * om * colSum (coef 1) rows base 0 n) * sin ((fun n => ↑n * om * (π / 7) + (↑n * θ - ↑1 * (π / 2))) n))) * (2 / 7) - S' (π / 2) ≤ …
      --> ⊢ -cellError ≤ … ∧ ∑ x ∈ range columns, wt x * ((colSum (coef 1) rows base' 0 x - ↑x * om * colSum (coef 1) rows base 1 x) * cos (↑x * om * (π / 7) + (↑x * θ - ↑1 * (π / 2))) - (colSum (coef 1) rows base' 1 x + ↑x * om * colSum (coef 1) rows base 0 x) * sin (↑x * om * (π / 7) + (↑x * θ - ↑1 * (π / 2)))) - 7 / 2 * S' (π / 2) ≤ cellError
      constructor <;> linarith [c.1, c.2]
  --> ⊢ φ (π / 2) = (fun f => if f = 0 then C (π / 2) else if f = 1 then S (π / 2) else 7 / 2 * S' (π / 2)) 0 * φ 0 + (fun f => if f = 0 then C (π / 2) else if f = 1 then S (π / 2) else 7 / 2 * S' (π / 2)) 1 * (7 / 2 * φ' 0)
  · norm_num
    --> ⊢ φ (π / 2) = C (π / 2) * φ 0 + S (π / 2) * (7 / 2 * φ' 0)
    linear_combination (7 / 2) * (C (π / 2) * w2 - S (π / 2) * w1 + φ (π / 2) * w3)
  --> ⊢ φ 0 = (fun f => if f = 0 then C (π / 2) else if f = 1 then S (π / 2) else 7 / 2 * S' (π / 2)) 2 * φ (π / 2) - (fun f => if f = 0 then C (π / 2) else if f = 1 then S (π / 2) else 7 / 2 * S' (π / 2)) 1 * (7 / 2 * φ' (π / 2))
  · norm_num
    --> ⊢ φ 0 = 7 / 2 * S' (π / 2) * φ (π / 2) - S (π / 2) * (7 / 2 * φ' (π / 2))
    linear_combination (-7 / 2) * w2

/-! ### The Riccati recursion -/

def phase (i : ℕ) : ℝ := -sign (i % 2) * ((2 * (i / 2 : ℕ) + 1) * (π * beta))

variable {φ φ' : ℝ → ℝ}

lemma transfer (F : Facts) (s : Sol (Q energy) φ φ') (i : ℕ) :
    ∃ G : ℕ → ℝ, (∀ f < 3, |model columns f (phase i) - G f| ≤ cellError) ∧
      φ (node (i + 1)) = G (2 * (i % 2)) * φ (node i) + G 1 * (7 / 2 * φ' (node i)) ∧
      φ (node i) = G (2 - 2 * (i % 2)) * φ (node (i + 1)) - G 1 * (7 / 2 * φ' (node (i + 1))) := by
  obtain ⟨j, rfl | rfl⟩ := Nat.even_or_odd' i
  --> j : ℕ
  --> ⊢ ∃ G, (∀ f < 3, |model columns f (phase (2 * j)) - G f| ≤ cellError) ∧ φ (node (2 * j + 1)) = G (2 * (2 * j % 2)) * φ (node (2 * j)) + G 1 * (7 / 2 * φ' (node (2 * j))) ∧ φ (node (2 * j)) = G (2 - 2 * (2 * j % 2)) * φ (node (2 * j + 1)) - G 1 * (7 / 2 * φ' (node (2 * j + 1)))
  · obtain ⟨G, a, b, c⟩ := half_cell F (s.cell j (.inl rfl))
    --> G : ℕ → ℝ;  a : ∀ f < 3, |model columns f (1 * (2 * β * (↑j * π)) + π * beta) - G f| ≤ cellError
    --> b : φ (↑j * π + 1 * (π / 2)) = G 0 * φ (↑j * π + 1 * 0) + G 1 * (7 / 2 * (1 * φ' (↑j * π + 1 * 0)))
    --> c : φ (↑j * π + 1 * 0) = G 2 * φ (↑j * π + 1 * (π / 2)) - G 1 * (7 / 2 * (1 * φ' (↑j * π + 1 * (π / 2))))
    rw [show phase (2 * j) = 1 * (2 * β * (j * π)) + π * beta by simp [phase, sign, beta_eq]; /-> ⊢ (2 * ↑j + 1) * (π * beta) = 2 * beta * (↑j * π) + π * beta -/ ring,
      show node (2 * j) = j * π by simp [node]; ring, show node (2 * j + 1) = j * π + π / 2 by simp [node]; /-> ⊢ (2 * ↑j + 1) * (π / 2) = ↑j * π + π / 2 -/ ring]
    --> ⊢ ∃ G, (∀ f < 3, |model columns f (1 * (2 * β * (↑j * π)) + π * beta) - G f| ≤ cellError) ∧ φ (↑j * π + π / 2) = G (2 * (2 * j % 2)) * φ (↑j * π) + G 1 * (7 / 2 * φ' (↑j * π)) ∧ φ (↑j * π) = G (2 - 2 * (2 * j % 2)) * φ (↑j * π + π / 2) - G 1 * (7 / 2 * φ' (↑j * π + π / 2))
    exact ⟨G, a, by simpa using b, by simpa using c⟩
  --> j : ℕ
  --> ⊢ ∃ G, (∀ f < 3, |model columns f (phase (2 * j + 1)) - G f| ≤ cellError) ∧ φ (node (2 * j + 1 + 1)) = G (2 * ((2 * j + 1) % 2)) * φ (node (2 * j + 1)) + G 1 * (7 / 2 * φ' (node (2 * j + 1))) ∧ φ (node (2 * j + 1)) = G (2 - 2 * ((2 * j + 1) % 2)) * φ (node (2 * j + 1 + 1)) - G 1 * (7 / 2 * φ' (node (2 * j + 1 + 1)))
  · obtain ⟨G, a, b, c⟩ := half_cell F (s.cell (j + 1) (.inr rfl))
    --> G : ℕ → ℝ
    --> a : ∀ f < 3, |model columns f (-1 * (2 * β * (↑(j + 1) * π)) + π * beta) - G f| ≤ cellError
    --> b : φ (↑(j + 1) * π + -1 * (π / 2)) = G 0 * φ (↑(j + 1) * π + -1 * 0) + G 1 * (7 / 2 * (-1 * φ' (↑(j + 1) * π + -1 * 0)))
    --> c : φ (↑(j + 1) * π + -1 * 0) = G 2 * φ (↑(j + 1) * π + -1 * (π / 2)) - G 1 * (7 / 2 * (-1 * φ' (↑(j + 1) * π + -1 * (π / 2))))
    rw [show phase (2 * j + 1) = -1 * (2 * β * ((j + 1 : ℕ) * π)) + π * beta by
        simp [phase, sign, beta_eq, show (2 * j + 1) / 2 = j by omega]; /-> ⊢ -((2 * ↑j + 1) * (π * beta)) = -(2 * beta * ((↑j + 1) * π)) + π * beta -/ ring,
      show node (2 * j + 1) = (j + 1) * π + -(π / 2) by simp [node]; ring, show node (2 * j + 1 + 1) = (j + 1) * π by simp [node]; /-> ⊢ (2 * ↑j + 1 + 1) * (π / 2) = (↑j + 1) * π -/ ring]
    --> ⊢ ∃ G, (∀ f < 3, |model columns f (-1 * (2 * β * (↑(j + 1) * π)) + π * beta) - G f| ≤ cellError) ∧ φ ((↑j + 1) * π) = G (2 * ((2 * j + 1) % 2)) * φ ((↑j + 1) * π + -(π / 2)) + G 1 * (7 / 2 * φ' ((↑j + 1) * π + -(π / 2))) ∧ φ ((↑j + 1) * π + -(π / 2)) = G (2 - 2 * ((2 * j + 1) % 2)) * φ ((↑j + 1) * π) - G 1 * (7 / 2 * φ' ((↑j + 1) * π))
    exact ⟨G, a, by simpa using c, by simpa [sub_eq_add_neg] using b⟩

/-- What is known about the solution from node `i` outwards, unless a check has failed and set `l` to 2. -/
def Good (φ φ' : ℝ → ℝ) (i : ℕ) (l : ℝ) : Prop := |l| ≤ 1 →
  (∀ k, i ≤ k → k ≤ 256 * blocks → 0 < φ (node k)) ∧ |7 / 2 * φ' (node i) / φ (node i) - (slope i + l)| ≤ bar i ∧
    1 ≤ φ (node i) * ∏ k ∈ Ico i (256 * blocks), decay k

lemma Good.step (F : Facts) (s : Sol (Q energy) φ φ') {J i g : ℕ} (hJ : J < blocks) (hi : i < 256 * blocks) {l B X Y : ℝ}
    (h : Good φ φ' (i + 1) l) (hB : B = model (2 * pairs J) 1 (phase i))
    (hX : X = model (2 * pairs J) (2 - 2 * (i % 2)) (phase i) - B * slope (i + 1))
    (hY : Y = model (2 * pairs J) (2 * (i % 2)) (phase i) + B * slope i) :
    Good φ φ' i (riccati i g (ulp (slack J)) (slope i) (slope (i + 1)) B X Y (-(X * Y - 1)) l) := by
  simp only [riccati, cut_eq]
  --> ⊢ Good φ φ' i (if |l| ≤ 1 ∧ 0 < decay i ∧ ulp (slack J) < B ∧ 1 ≤ decay i * (X - B * l - (ulp (slack J) * (2 + |slope (i + 1)|) + (B + ulp (slack J)) * bar (i + 1))) ∧ decay i * decay i * (ulp (slack J) * (2 + |slope (i + 1)|) + (B + ulp (slack J)) * bar (i + 1)) + ulp (slack J) * (2 + |slope i|) ≤ (B - ulp (slack J)) * bar i then (-(X * Y - 1) + B * l * Y) / ((X - B * l) * B) else 2)
  split_ifs with ok
  swap; /-> ok : ¬(|l| ≤ 1 ∧ 0 < decay i ∧ ulp (slack J) < B ∧ 1 ≤ decay i * (X - B * l - (ulp (slack J) * (2 + |slope (i + 1)|) + (B + ulp (slack J)) * bar (i + 1))) ∧ decay i * decay i * (ulp (slack J) * (2 + |slope (i + 1)|) + (B + ulp (slack J)) * bar (i + 1)) + ulp (slack J) * (2 + |slope i|) ≤ (B - ulp (slack J)) * bar i)  ⊢ Good φ φ' i 2 -/ · intro k; /-> k : |2| ≤ 1  ⊢ (∀ (k : ℕ), i ≤ k → k ≤ 256 * blocks → 0 < φ (node k)) ∧ |7 / 2 * φ' (node i) / φ (node i) - (slope i + 2)| ≤ bar i ∧ 1 ≤ φ (node i) * ∏ k ∈ Ico i (256 * blocks), decay k -/ norm_num at k
  --> ok : |l| ≤ 1 ∧ 0 < decay i ∧ ulp (slack J) < B ∧ 1 ≤ decay i * (X - B * l - (ulp (slack J) * (2 + |slope (i + 1)|) + (B + ulp (slack J)) * bar (i + 1))) ∧ decay i * decay i * (ulp (slack J) * (2 + |slope (i + 1)|) + (B + ulp (slack J)) * bar (i + 1)) + ulp (slack J) * (2 + |slope i|) ≤ (B - ulp (slack J)) * bar i
  --> ⊢ Good φ φ' i ((-(X * Y - 1) + B * l * Y) / ((X - B * l) * B))
  obtain ⟨l1, κ0, b0, hκ, check⟩ := ok
  --> l1 : |l| ≤ 1;  κ0 : 0 < decay i;  b0 : ulp (slack J) < B
  --> hκ : 1 ≤ decay i * (X - B * l - (ulp (slack J) * (2 + |slope (i + 1)|) + (B + ulp (slack J)) * bar (i + 1)))
  --> check : decay i * decay i * (ulp (slack J) * (2 + |slope (i + 1)|) + (B + ulp (slack J)) * bar (i + 1)) + ulp (slack J) * (2 + |slope i|) ≤ (B - ulp (slack J)) * bar i
  obtain ⟨pos, near, size⟩ := h l1
  --> pos : ∀ (k : ℕ), i + 1 ≤ k → k ≤ 256 * blocks → 0 < φ (node k)
  --> near : |7 / 2 * φ' (node (i + 1)) / φ (node (i + 1)) - (slope (i + 1) + l)| ≤ bar (i + 1)
  --> size : 1 ≤ φ (node (i + 1)) * ∏ k ∈ Ico (i + 1) (256 * blocks), decay k
  obtain ⟨G, hG, out, inn⟩ := transfer F s i
  --> G : ℕ → ℝ;  hG : ∀ f < 3, |model columns f (phase i) - G f| ≤ cellError
  --> out : φ (node (i + 1)) = G (2 * (i % 2)) * φ (node i) + G 1 * (7 / 2 * φ' (node i))
  --> inn : φ (node i) = G (2 - 2 * (i % 2)) * φ (node (i + 1)) - G 1 * (7 / 2 * φ' (node (i + 1)))
  obtain ⟨-, k, tail⟩ := F.2.2.2.1 J hJ
  --> k : 2 * pairs J ≤ columns
  --> tail : cellError + ∑ n ∈ range (columns - 2 * pairs J), amplitude (2 * pairs J + n) ≤ ulp (slack J)
  have err (f) (hf : f < 3) : |model (2 * pairs J) f (phase i) - G f| ≤ ulp (slack J) := by
    refine (abs_sub_le _ (model columns f (phase i)) _).trans (le_trans ?_ tail)
    --> ⊢ |model (2 * pairs J) f (phase i) - model columns f (phase i)| + |model columns f (phase i) - G f| ≤ cellError + ∑ n ∈ range (columns - 2 * pairs J), amplitude (2 * pairs J + n)
    rw [add_comm, abs_sub_comm (model (2 * pairs J) f _)]
    --> ⊢ |model columns f (phase i) - G f| + |model columns f (phase i) - model (2 * pairs J) f (phase i)| ≤ …
    refine add_le_add (hG f hf) ?_
    --> ⊢ |model columns f (phase i) - model (2 * pairs J) f (phase i)| ≤ ∑ n ∈ range (columns - 2 * pairs J), amplitude (2 * pairs J + n)
    rw [model, model, ← sum_Ico_eq_sub _ k, sum_Ico_eq_sum_range]
    --> ⊢ |∑ k ∈ range (columns - 2 * pairs J), (four (2 * pairs J + k) f 0 * cos (↑(2 * pairs J + k) * phase i) + four (2 * pairs J + k) f 1 * sin (↑(2 * pairs J + k) * phase i))| ≤ …
    refine (abs_sum_le_sum_abs _ _).trans (sum_le_sum fun m _ => (abs_add_le _ _).trans ?_)
    --> m : ℕ;  x✝ : m ∈ range (columns - 2 * pairs J)
    --> ⊢ |four (2 * pairs J + m) f 0 * cos (↑(2 * pairs J + m) * phase i)| + |four (2 * pairs J + m) f 1 * sin (↑(2 * pairs J + m) * phase i)| ≤ amplitude (2 * pairs J + m)
    generalize 2 * pairs J + m = n
    --> n : ℕ  ⊢ |four n f 0 * cos (↑n * phase i)| + |four n f 1 * sin (↑n * phase i)| ≤ amplitude n
    rw [amplitude, cut_eq]
    --> ⊢ … ≤ ∑ f ∈ range 3, ∑ c ∈ range 2, |fourier_a n f c + fourier_b n f c + fourier_m n f c|
    refine le_trans ?_ (single_le_sum (fun _ _ => by positivity) (mem_range.2 hf))
    --> ⊢ |four n f 0 * cos (↑n * phase i)| + |four n f 1 * sin (↑n * phase i)| ≤ ∑ c ∈ range 2, |fourier_a n f c + fourier_b n f c + fourier_m n f c|
    simp only [sum_range_succ, sum_range_zero, zero_add, abs_mul]
    --> ⊢ |four n f 0| * |cos (↑n * phase i)| + |four n f 1| * |sin (↑n * phase i)| ≤ |fourier_a n f 0 + fourier_b n f 0 + fourier_m n f 0| + |fourier_a n f 1 + fourier_b n f 1 + fourier_m n f 1|
    exact add_le_add (mul_le_of_le_one_right (abs_nonneg _) (abs_cos_le_one _)) (mul_le_of_le_one_right (abs_nonneg _) (abs_sin_le_one _))
  have B0 : 0 < B := ((abs_nonneg _).trans (err 0 (by omega))).trans_lt b0
  have x : model (2 * pairs J) (2 - 2 * (i % 2)) (phase i) - B * (slope (i + 1) + l) = X - B * l := by rw [hX]; /-> ⊢ … = model (2 * pairs J) (2 - 2 * (i % 2)) (phase i) - B * slope (i + 1) - B * l -/ ring
  obtain ⟨x0, big, next⟩ := riccati_step (m := 2 + |slope (i + 1)|) (err (2 - 2 * (i % 2)) (by omega)) (hB ▸ err 1 (by omega))
    (err (2 * (i % 2)) (by omega)) near (by linarith [abs_add_le (slope (i + 1)) l]) rfl κ0 b0 (by rwa [x]) check
  --> x0 : 0 < model (2 * pairs J) (2 - 2 * (i % 2)) (phase i) - B * (slope (i + 1) + l)
  --> big : 1 ≤ decay i * (G (2 - 2 * (i % 2)) - G 1 * (7 / 2 * φ' (node (i + 1)) / φ (node (i + 1))))
  --> next : ∀ (ρ' r' : ℝ), (G (2 - 2 * (i % 2)) - G 1 * (7 / 2 * φ' (node (i + 1)) / φ (node (i + 1)))) * (G (2 * (i % 2)) + G 1 * ρ') = 1 → (model (2 * pairs J) (2 - 2 * (i % 2)) (phase i) - B * (slope (i + 1) + l)) * (model (2 * pairs J) (2 * (i % 2)) (phase i) + B * r') = 1 → |r'| + 1 ≤ 2 + |slope i| → |ρ' - r'| ≤ bar i
  rw [x] at x0 next
  --> x0 : 0 < X - B * l;  next : ∀ (ρ' r' : ℝ), … → (X - B * l) * … = 1 → …
  have p1 := pos (i + 1) le_rfl hi
  --> p1 : 0 < φ (node (i + 1))
  have ratio : G (2 - 2 * (i % 2)) - G 1 * (7 / 2 * φ' (node (i + 1)) / φ (node (i + 1))) = φ (node i) / φ (node (i + 1)) := by
    rw [inn]; /-> ⊢ … = (G (2 - 2 * (i % 2)) * φ (node (i + 1)) - G 1 * (7 / 2 * φ' (node (i + 1)))) / φ (node (i + 1)) -/ field_simp
  rw [ratio] at big next
  --> big : 1 ≤ decay i * (φ (node i) / φ (node (i + 1)))
  --> next : ∀ (ρ' r' : ℝ), φ (node i) / φ (node (i + 1)) * (G (2 * (i % 2)) + G 1 * ρ') = 1 → …
  rw [← mul_div_assoc, one_le_div p1] at big
  --> big : φ (node (i + 1)) ≤ decay i * φ (node i)
  have p0 : 0 < φ (node i) := pos_of_mul_pos_right (p1.trans_le big) κ0.le
  intro l2
  --> l2 : |(-(X * Y - 1) + B * l * Y) / ((X - B * l) * B)| ≤ 1
  --> ⊢ (∀ (k : ℕ), i ≤ k → k ≤ 256 * blocks → 0 < φ (node k)) ∧ |7 / 2 * φ' (node i) / φ (node i) - (slope i + (-(X * Y - 1) + B * l * Y) / ((X - B * l) * B))| ≤ bar i ∧ 1 ≤ φ (node i) * ∏ k ∈ Ico i (256 * blocks), decay k
  refine ⟨fun k a b => ?_, next _ _ ?_ ?_ ((add_le_add_left (abs_add_le _ _) 1).trans (by linarith)), ?_⟩
  --> k : ℕ;  a : i ≤ k;  b : k ≤ 256 * blocks  ⊢ 0 < φ (node k)
  · rcases a.eq_or_lt with rfl | a
    --> k : 2 * pairs J ≤ columns;  a : i ≤ i;  b : i ≤ 256 * blocks  ⊢ 0 < φ (node i)
    exacts [p0, pos k a b]
  --> ⊢ φ (node i) / φ (node (i + 1)) * (G (2 * (i % 2)) + G 1 * (7 / 2 * φ' (node i) / φ (node i))) = 1
  · field_simp; /-> ⊢ φ (node i) * G (2 * (i % 2)) * 2 + G 1 * 7 * φ' (node i) = φ (node (i + 1)) * 2 -/ linarith
  --> ⊢ (X - B * l) * (model (2 * pairs J) (2 * (i % 2)) (phase i) + B * …) = 1
  · rw [show model (2 * pairs J) (2 * (i % 2)) (phase i) = Y - B * slope i by linarith]
    --> ⊢ (X - B * l) * (Y - B * slope i + B * (slope i + (-(X * Y - 1) + B * l * Y) / ((X - B * l) * B))) = 1
    field_simp; /-> ⊢ (X - B * l) * (Y - B * slope i) + (B * (X - B * l) * slope i + (-(X * Y - 1) + B * l * Y)) = 1 -/ ring
  --> ⊢ 1 ≤ φ (node i) * ∏ k ∈ Ico i (256 * blocks), decay k
  · rw [prod_eq_prod_Ico_succ_bot hi]
    --> ⊢ 1 ≤ φ (node i) * (decay i * ∏ k ∈ Ico (i + 1) (256 * blocks), decay k)
    have := pos_of_mul_pos_right (one_pos.trans_le size) p1.le
    --> this : 0 < ∏ k ∈ Ico (i + 1) (256 * blocks), decay k
    nlinarith

lemma Good.block (F : Facts) (s : Sol (Q energy) φ φ') {J : ℕ} (hJ : J < blocks) {l : ℝ} (h : Good φ φ' (256 * J + 256) l) :
    Good φ φ' (256 * J) (block J l) := by
  delta Numerics.block
  extract_lets ga gb gm lh bal inv left right rl lp rp da db dm sa sb sm ea eb em guess ia ib im oa ob om miss
    run0 run1 run2 run3 run4 run5 run6 run7 run8
  --> ga gb gm : ℕ → ℕ → ℝ;  lh : ℕ → ℕ → ℕ → ℕ → ℝ;  bal inv : ℕ → ℝ;  left : ℕ → ℕ → ℕ → ℕ → ℝ
  --> right rl lp : ℕ → ℕ → ℕ → ℝ;  rp : ℕ → ℕ → ℝ;  da db dm : ℕ → ℕ → ℕ → ℕ → ℝ
  --> sa sb sm ea eb em : ℕ → ℕ → ℝ;  guess ia ib im oa ob om miss : ℕ → ℝ
  --> run0 run1 run2 run3 run4 run5 run6 run7 run8 : ℕ → ℝ → ℝ  ⊢ Good φ φ' (256 * J) (run8 0 l)
  have giant (n c) (hc : c < 2) : ga n c + gb n c + gm n c = trig c ((n * (2 * J + 1) : ℕ) * Numerics.step 2) := by
    simp only [gm, cut_eq]; exact turn_two F 2 _ c (by omega) hc _
  have baby (i c n) (hc : c < 2) : baby_a i c n + baby_b i c n + baby_m i c n = trig c ((n * (2 * i + 1) : ℕ) * Numerics.step 1) := by
    simp only [baby_m, cut_eq]; exact turn_two F 1 _ c (by omega) hc _
  have dot (i c f u) (hc : c < 2) : da i c f u + db i c f u + dm i c f u = ∑ n ∈ range (2 * pairs J),
      four n f u * trig ((u + c) % 2) ((n * (2 * J + 1) : ℕ) * Numerics.step 2) * trig c ((n * (2 * i + 1) : ℕ) * Numerics.step 1) := by
    have ext (g : ℕ → ℝ) : ∑ n ∈ range (highModes J), lh f u c n * g n = ∑ n ∈ range (2 * pairs J), lh f u c n * g n :=
      sum_subset (range_mono (F.2.2.2.1 J hJ).1) fun n _ hn => by simp only [lh, if_neg (mt mem_range.2 hn), zero_mul]
    have : da i c f u + db i c f u + dm i c f u =
        ∑ n ∈ range (2 * pairs J), (lh f u c n * (baby_a i c n + baby_b i c n + baby_m i c n) + left f u c n * right i c n) := by
      simp only [da, db, dm, lp, rp, rl, ext, cut_eq, sum_pairs, ← sum_add_distrib, ← sum_sub_distrib]
      exact sum_congr rfl fun r _ => by ring
    rw [this]
    --> ⊢ ∑ n ∈ range (2 * pairs J), (lh f u c n * (baby_a i c n + baby_b i c n + baby_m i c n) + left f u c n * right i c n) = …
    refine sum_congr rfl fun n _ => ?_
    --> n : ℕ;  x✝ : n ∈ range (2 * pairs J)  ⊢ … + left f u c n * right i c n = …
    have b0 : bal n ≠ 0 := (div_pos (pow_pos two_pos _) (pow_pos two_pos _)).ne'
    simp only [left, right, inv, cut_eq, times_eq, giant n _ (Nat.mod_lt _ two_pos), baby i c n hc, four]
    --> ⊢ lh f u c n * … + bal n * ((fourier_a n f u + fourier_b n f u + fourier_m n f u) * trig ((u + c) % 2) (↑(n * (2 * J + 1)) * Numerics.step 2) - lh f u c n) * (1 / bal n * trig c (↑(n * (2 * i + 1)) * Numerics.step 1)) = (fourier_a n f u + fourier_b n f u + fourier_m n f u) * trig ((u + c) % 2) (↑(n * (2 * J + 1)) * Numerics.step 2) * trig c (↑(n * (2 * i + 1)) * Numerics.step 1)
    generalize bal n = b at b0
    --> b : ℝ;  b0 : b ≠ 0  ⊢ … + b * … * (1 / b * …) = …
    field_simp; /-> ⊢ … * (lh f u c n + …) = … * … * … -/ ring
  have entry (t f) (ht : t < 256) : ea t f + eb t f + em t f = model (2 * pairs J) f (phase (256 * J + t)) := by
    obtain ⟨i, hi⟩ : ∃ i, (if t < 128 then 63 - t / 2 else t / 2 - 64) = i := ⟨_, rfl⟩
    have ph (n : ℕ) : n * phase (256 * J + t) = -sign (t % 2) *
        ((n * (2 * J + 1) : ℕ) * Numerics.step 2 + sign (t / 128) * ((n * (2 * i + 1) : ℕ) * Numerics.step 1)) := by
      rw [phase, show (256 * J + t) % 2 = t % 2 by omega, step.eq_1 2, if_neg (by omega), step_one, sign.eq_1 (t / 128)]
      --> ⊢ ↑n * (-sign (t % 2) * ((2 * ↑((256 * J + t) / 2) + 1) * (π * beta))) = -sign (t % 2) * (↑(n * (2 * J + 1)) * (128 * (π * beta)) + (if t / 128 = 0 then -1 else 1) * (↑(n * (2 * i + 1)) * (π * beta)))
      split_ifs at hi with k
      --> k : t < 128;  hi : 63 - t / 2 = i
      · have : (((256 * J + t) / 2 : ℕ) : ℝ) + i = 128 * J + 63 := by norm_cast; /-> ⊢ (256 * J + t) / 2 + i = 128 * J + 63 -/ omega
        rw [if_pos (by omega), eq_sub_of_add_eq this]; push_cast; /-> ⊢ ↑n * (-sign (t % 2) * ((2 * (128 * ↑J + 63 - ↑i) + 1) * (π * beta))) = -sign (t % 2) * (↑n * (2 * ↑J + 1) * (128 * (π * beta)) + -1 * (↑n * (2 * ↑i + 1) * (π * beta))) -/ ring
      --> k : ¬t < 128;  hi : t / 2 - 64 = i
      · rw [if_neg (by omega), show (256 * J + t) / 2 = 128 * J + 64 + i by omega]; push_cast; /-> ⊢ ↑n * (-sign (t % 2) * ((2 * (128 * ↑J + 64 + ↑i) + 1) * (π * beta))) = -sign (t % 2) * (↑n * (2 * ↑J + 1) * (128 * (π * beta)) + 1 * (↑n * (2 * ↑i + 1) * (π * beta))) -/ ring
    have : ea t f + eb t f + em t f = (da i 0 f 0 + db i 0 f 0 + dm i 0 f 0) - sign (t / 128) * (da i 1 f 0 + db i 1 f 0 + dm i 1 f 0)
        - sign (t % 2) * ((da i 0 f 1 + db i 0 f 1 + dm i 0 f 1) + sign (t / 128) * (da i 1 f 1 + db i 1 f 1 + dm i 1 f 1)) := by
      simp only [em, cut_eq, sa, sb, sm, hi]; /-> ⊢ ea t f + eb t f + (da i 0 f 0 - sign (t / 128) * da i 1 f 0 - sign (t % 2) * (da i 0 f 1 + sign (t / 128) * da i 1 f 1) - (ea t f + eb t f) + (db i 0 f 0 - sign (t / 128) * db i 1 f 0 - sign (t % 2) * (db i 0 f 1 + sign (t / 128) * db i 1 f 1)) + (dm i 0 f 0 - sign (t / 128) * dm i 1 f 0 - sign (t % 2) * (dm i 0 f 1 + sign (t / 128) * dm i 1 f 1))) = … -/ ring
    rw [this]
    --> ⊢ da i 0 f 0 + db i 0 f 0 + dm i 0 f 0 - sign (t / 128) * (da i 1 f 0 + db i 1 f 0 + dm i 1 f 0) - sign (t % 2) * (da i 0 f 1 + db i 0 f 1 + dm i 0 f 1 + sign (t / 128) * (da i 1 f 1 + db i 1 f 1 + dm i 1 f 1)) = …
    simp only [dot _ 0 _ _ two_pos, dot _ 1 _ _ one_lt_two, model, mul_sum, ← sum_add_distrib, ← sum_sub_distrib, ph]
    refine sum_congr rfl fun n _ => ?_
    --> n : ℕ;  x✝ : n ∈ range (2 * pairs J)  ⊢ (long)
    generalize (n * (2 * J + 1) : ℕ) * Numerics.step 2 = x, (n * (2 * i + 1) : ℕ) * Numerics.step 1 = y
    --> x y : ℝ
    --> ⊢ four n f 0 * trig ((0 + 0) % 2) x * trig 0 y - sign (t / 128) * (four n f 0 * trig ((0 + 1) % 2) x * trig 1 y) - sign (t % 2) * (four n f 1 * trig ((1 + 0) % 2) x * trig 0 y + sign (t / 128) * (four n f 1 * trig ((1 + 1) % 2) x * trig 1 y)) = four n f 0 * cos (-sign (t % 2) * (x + sign (t / 128) * y)) + four n f 1 * sin (-sign (t % 2) * (x + sign (t / 128) * y))
    unfold sign
    --> ⊢ … - (if t / 128 = 0 then -1 else 1) * … - (if t % 2 = 0 then -1 else 1) * (… + (if t / 128 = 0 then -1 else 1) * …) = four n f 0 * cos ((-if t % 2 = 0 then -1 else 1) * (x + (if t / 128 = 0 then -1 else 1) * y)) + four n f 1 * sin ((-if t % 2 = 0 then -1 else 1) * (x + (if t / 128 = 0 then -1 else 1) * y))
    split_ifs <;> simp [trig, cos_add, sin_add] <;> ring
  let Runs (k : ℕ) (run : ℕ → ℝ → ℝ) : Prop := ∀ t l, t + k ≤ 256 → Good φ φ' (256 * J + t + k) l → Good φ φ' (256 * J + t) (run t l)
  have r0 : Runs 1 run0 := fun t l ht h => by
    --> h✝ : Good φ φ' (256 * J + 256) l✝;  t : ℕ;  ht : t + 1 ≤ 256;  h : Good φ φ' (256 * J + t + 1) l
    --> ⊢ Good φ φ' (256 * J + t) (run0 t l)
    have e : (256 * J + t) % 2 = t % 2 := by omega
    simp only [run0, miss, times_eq]
    --> ⊢ Good φ φ' (256 * J + t) (riccati (256 * J + t) (grid J) (ulp (slack J)) (guess t) (guess (t + 1)) (ea t 1 + eb t 1 + em t 1) (ia t + ib t + im t) (oa t + ob t + om t) (-((ia t + ib t + im t) * (oa t + ob t + om t) - 1)) l)
    refine h.step F s hJ (by omega) (entry t 1 ht) ?_ ?_
    --> ⊢ ia t + ib t + im t = model (2 * pairs J) (2 - 2 * ((256 * J + t) % 2)) (phase (256 * J + t)) - (ea t 1 + eb t 1 + em t 1) * slope (256 * J + t + 1)
    · rw [← entry t _ ht, e]; simp only [im, times_eq, guess, ← add_assoc (256 * J)]; /-> ⊢ ia t + ib t + (em t (2 - 2 * (t % 2)) - ((slope (256 * J + t + 1) + 0 + 0) * (ea t 1 + eb t 1 + em t 1) - (ea t (2 - 2 * (t % 2)) + eb t (2 - 2 * (t % 2)) - (ia t + ib t)))) = ea t (2 - 2 * (t % 2)) + eb t (2 - 2 * (t % 2)) + em t (2 - 2 * (t % 2)) - … -/ ring
    --> ⊢ oa t + ob t + om t = model (2 * pairs J) (2 * ((256 * J + t) % 2)) (phase (256 * J + t)) + (ea t 1 + eb t 1 + em t 1) * slope (256 * J + t)
    · rw [← entry t _ ht, e]; simp only [om, times_eq, guess]; /-> ⊢ oa t + ob t + (em t (2 * (t % 2)) + ((slope (256 * J + t) + 0 + 0) * (ea t 1 + eb t 1 + em t 1) - (oa t + ob t - (ea t (2 * (t % 2)) + eb t (2 * (t % 2)))))) = ea t (2 * (t % 2)) + eb t (2 * (t % 2)) + em t (2 * (t % 2)) + … -/ ring
  have double {k run} (r : Runs k run) : Runs (k + k) fun t l => run t (run (t + k) l) := fun t l ht h =>
    r t _ (by omega) (by rw [add_assoc]; /-> h✝ : Good φ φ' (256 * J + 256) l✝;  k : ℕ;  run : ℕ → ℝ → ℝ;  r : Runs k run;  t : ℕ;  ht : t + (k + k) ≤ 256;  h : Good φ φ' (256 * J + t + (k + k)) l  ⊢ Good φ φ' (256 * J + (t + k)) (run (t + k) l) -/ exact r _ _ (by omega) (by simpa only [add_assoc] using h))
  have r1 : Runs 2 run1 := double r0
  have r2 : Runs 4 run2 := double r1
  have r3 : Runs 8 run3 := double r2
  have r4 : Runs 16 run4 := double r3
  have r5 : Runs 32 run5 := double r4
  have r6 : Runs 64 run6 := double r5
  have r7 : Runs 128 run7 := double r6
  have r8 : Runs 256 run8 := double r7
  have := r8 0 l le_rfl h
  --> this : Good φ φ' (256 * J + 0) (run8 0 l)
  rwa [add_zero] at this

theorem energy_near (F : Facts) : |energy - ground| ≤ error := by
  obtain ⟨⟨h0, h1, low⟩, ⟨l1, e1, check⟩, -⟩ := F.2.2.2.2
  --> h0 : 0 ≤ energy;  h1 : energy ≤ depth;  low : energy < 4 ∨ energy * energy < 3.6 * (ka / kq)
  --> l1 : |chain blocks| ≤ 1;  e1 : error ≤ 1
  --> check : 16 * depth * (|slope 0 + chain blocks| + bar 0 + (depth + |slope (256 * blocks)|) * ∏ i ∈ range (256 * blocks), decay i) / error ≤ 1
  rw [div_le_one error_pos] at check
  --> check : … ≤ error
  rw [depth_eq] at h1 check
  --> h1 : energy ≤ Lattice1D.depth
  --> check : 16 * Lattice1D.depth * (|slope 0 + chain blocks| + bar 0 + (Lattice1D.depth + |slope (256 * blocks)|) * ∏ i ∈ range (256 * blocks), decay i) ≤ error
  obtain ⟨φ, φ', s, a, b⟩ := solve energy (node (256 * blocks)) 1 (2 / 7 * slope (256 * blocks))
  --> φ φ' : ℝ → ℝ;  s : Sol (Q energy) φ φ';  a : φ (node (256 * blocks)) = 1
  --> b : φ' (node (256 * blocks)) = 2 / 7 * slope (256 * blocks)
  obtain ⟨bar0, b1⟩ := F.2.2.2.2.2.2.1
  --> bar0 : 0 ≤ bar (256 * blocks);  b1 : 1 ≤ blocks
  have all (k) (hk : k ≤ blocks) : Good φ φ' (256 * (blocks - k)) (chain k) := by
    induction k with
    | zero =>
      --> hk : 0 ≤ blocks  ⊢ Good φ φ' (256 * (blocks - 0)) (chain 0)
      rw [chain, if_pos rfl, Nat.sub_zero]
      --> ⊢ Good φ φ' (256 * blocks) 0
      refine fun _ => ⟨fun k p q => by rw [le_antisymm q p, a]; simp, le_of_eq_of_le ?_ bar0, by simp [a]⟩
      --> x✝ : |0| ≤ 1
      --> ⊢ |7 / 2 * φ' (node (256 * blocks)) / φ (node (256 * blocks)) - (slope (256 * blocks) + 0)| = 0
      rw [a, b, abs_eq_zero]; /-> ⊢ 7 / 2 * (2 / 7 * slope (256 * blocks)) / 1 - (slope (256 * blocks) + 0) = 0 -/ ring
    | succ k ih =>
      --> ih : k ≤ blocks → Good φ φ' (256 * (blocks - k)) (chain k);  hk : k + 1 ≤ blocks
      --> ⊢ Good φ φ' (256 * (blocks - (k + 1))) (chain (k + 1))
      rw [chain, if_neg (by omega), Nat.add_sub_cancel]
      --> ⊢ Good φ φ' (256 * (blocks - (k + 1))) (block (blocks - (k + 1)) (chain k))
      exact Good.block F s (by omega) (by rw [show 256 * (blocks - (k + 1)) + 256 = 256 * (blocks - k) by omega]; /-> ⊢ Good φ φ' (256 * (blocks - k)) (chain k) -/ exact ih (by omega))
  obtain ⟨pos, near, size⟩ := all blocks le_rfl l1
  --> pos : ∀ (k : ℕ), 256 * (blocks - blocks) ≤ k → k ≤ 256 * blocks → 0 < φ (node k)
  --> near : |7 / 2 * φ' (node (256 * (blocks - blocks))) / φ (node (256 * (blocks - blocks))) - (slope (256 * (blocks - blocks)) + chain blocks)| ≤ bar (256 * (blocks - blocks))
  --> size : 1 ≤ φ (node (256 * (blocks - blocks))) * ∏ k ∈ Ico (256 * (blocks - blocks)) (256 * blocks), decay k
  have p0 := pos 0 (by omega) (by omega)
  --> p0 : 0 < φ (node 0)
  simp only [Nat.sub_self, mul_zero, show node 0 = 0 by simp [node], ← range_eq_Ico] at pos near size p0
  --> pos : ∀ (k : ℕ), 0 ≤ k → k ≤ 256 * blocks → 0 < φ (node k)
  --> near : |7 / 2 * φ' 0 / φ 0 - (slope 0 + chain blocks)| ≤ bar 0
  --> size : 1 ≤ φ 0 * ∏ x ∈ range (256 * blocks), decay x;  p0 : 0 < φ 0
  have K1 := one_le_depth
  --> K1 : 1 ≤ Lattice1D.depth
  have flat : |(φ 0)⁻¹ * φ' 0| ≤ |slope 0 + chain blocks| + bar 0 := by
    have := (abs_sub_abs_le_abs_sub _ _).trans near
    --> this : |7 / 2 * φ' 0 / φ 0| - |slope 0 + chain blocks| ≤ bar 0
    rw [mul_div_assoc, abs_mul, abs_of_pos (by norm_num), div_eq_inv_mul (φ' 0)] at this
    --> this : 7 / 2 * |(φ 0)⁻¹ * φ' 0| - |slope 0 + chain blocks| ≤ bar 0
    linarith [abs_nonneg ((φ 0)⁻¹ * φ' 0)]
  have far : Lattice1D.depth * ((φ 0)⁻¹ * φ (node (256 * blocks))) + |(φ 0)⁻¹ * φ' (node (256 * blocks))|
      ≤ (Lattice1D.depth + |slope (256 * blocks)|) * ∏ i ∈ range (256 * blocks), decay i := by
    have i0 := inv_pos.2 p0
    --> i0 : 0 < (φ 0)⁻¹
    refine le_trans ?_ (mul_le_mul_of_nonneg_left ((inv_le_iff_one_le_mul₀' p0).2 size) (by positivity))
    --> ⊢ … ≤ … * (φ 0)⁻¹
    rw [a, b, abs_mul, abs_mul, abs_of_pos i0, abs_of_pos (by norm_num)]
    --> ⊢ Lattice1D.depth * ((φ 0)⁻¹ * 1) + (φ 0)⁻¹ * (2 / 7 * |slope (256 * blocks)|) ≤ …
    nlinarith [abs_nonneg (slope (256 * blocks))]
  have far0 := le_trans (by rw [a]; positivity : (0 : ℝ) ≤ _) far
  --> far0 : 0 ≤ (Lattice1D.depth + |slope (256 * blocks)|) * ∏ i ∈ range (256 * blocks), decay i
  refine ((s.scale (φ 0)⁻¹).energy_near h0 h1 (L := node (256 * blocks)) ?_ ((s.scale _).nonneg_between (by rwa [primary_eq])
    fun i hi => (mul_pos (inv_pos.2 p0) (pos i (by omega) hi)).le) (inv_mul_cancel₀ p0.ne') ?_).trans (le_trans (by gcongr _ * (?_ + ?_)) check)
  --> ⊢ 1 ≤ node (256 * blocks)
  · have : (1 : ℝ) ≤ (256 * blocks : ℕ) := by norm_cast; /-> ⊢ 1 ≤ 256 * blocks -/ omega
    unfold node; /-> ⊢ 1 ≤ ↑(256 * blocks) * (π / 2) -/ nlinarith [pi_gt_three]
  --> ⊢ |(φ 0)⁻¹ * φ' 0| ≤ 1
  · nlinarith [abs_nonneg ((φ 0)⁻¹ * φ' 0)]

end Numerics
end

set_option exponentiation.threshold 100000 in
theorem main : Facts → Claim (1.24265951924320192139001220864389998019941628540826820569454474345318974770930723327370384457046888686199841103537670860470147351289908252473243527910801342002526756596147947511365774724046971620034809574624029661804362901512333983838919245080288878633384714095815185106361865246893237312853442986960000724754668636211441063283626338048243022018242925676178096784615512814814344606327744702921488697232939394965866539014892550872824265327716078061100914291458873000498596487804384253212063088223361215913652452411715121602858932370330093063932560915909275269555286190972219965344149823828466832250344630368393903568399540942588887322686304460571326937691122994055536466743479507493507701693324496836721414863282180634857324829067166743728926096888862233010828405003143017414909162785665179688106123181874215407163770810888383723224464215767492912958055013314538615233358616464511820349212570534298372545968698632864091987771529578901092536873334352094965894790043970465923245534591710316997423649886942707540746666734890927794170313440221860207191612212950820632874515240724294077803273633978408087275204482147989516104965186125364206747747452295252247280444675261877127285532800878180595885534464657677093283100183403368875217206001889461869725231592206824068016739453685305878172604695954264651871138679126326008491535779957063399652773312440909706512469609357396342773755378156008228677132286577063165897884341123704927700469126715574956016679842356005693814483761501996113497490668899390160879839908068326864623601567207458828440423445330464757849444781779663872600757680652394523570791127448487483842767221030548454349924485780330670482275997199066144511210658920701503109138436294674359331081825403525788273482372127313114453354045571095835737009824767261244429425126355489856197245089324668576830558402590813645405712815705934262824848737548241260623981270284624448167764109840065475665399201895194768083204854051933462294256815601888295288571658873793538020565830136153494280495365748257466883165951118445841668464766509916448572040744587998407856346872891768825538593369060462442181229513048954936222025805042058434168579607568063193251760184246292350041085132630638744571479757482116463438729835880560606064338169318483580634539110137680068530088309176817178304409300310248319275851950292751113843209176454535304096993100352093231042393889840787288445447692992843544100203672006667678507599085564609986852574478857499220849672942952825462778512739984649857343358870881393894817834865066255766797426772950563481764659225811327719631010888368784195335058241397622420971399110307803781612010957832367458383486542673656383265430620567662361220956322980780367654284640952445267209607532822298259575592460432641645538797304418888335080569048664232591974834188549255779577552653222723598228184064819714272238548847176269107686311112923737518122150150425519237585802078592620498943095884479907359643220588148106683604273625888492634906716918922156168870827650527063419363537498983050096585847736342038794162040595661243798364732166033590141274372568758319858871391866354522041754826724353483422331477351951566358120415145101834591418097765377805412852456259279172762323068866840520625200210329774497208166994385456891480502682150973866672480543244466623943310628768832337741782581376465548151074896998360022020189532843216578102816592027787348632199200641806093439594551152877403316373051409072740668846505181604155310903334608467331652897377526694750967325593392760583821857332870247007538097618864573298054632361857404937225620897912788636030158092067749088278337518120378241060843123306419374340931943730549120434376472174293027499649210595082891763043214245827604740447240441951180980540195188032844241407946379217368680211689842476978658192946602948232620956301227626430164085098144003261609704061920240319246411669097742624941660270312622427390710174653101929440177184076605725156446413218506954873437081397501183829878486577664556525208303684068545294696560921196706176583691977066064565944926603118515595150147924495072632389914732529692024596717841618759726259507049063748330043172454607478913610495533864102111624939573282769316142793522033710454639151145462559529845994362681689232280202121588043535635917956746747488530422805690286577255870433223724853329419479152236013631830608294507670311696101659596783352848212780176751226638184838879189879668483347919023535057436255191313067953250465238124009832635386874978466529466082573939348421720776020752812799351009219910001516035293299607999268979423683010556130348693136819773342742731027933826558577143081175269063608324905172579253490048257015676456726308908379063215764709152830988902005383285034904487147832947579114841437537946760290464094473050931901240981302332335131625931160386164886495833543399196922017973972073130976035036908870008235693870897478476102597825996002629693493517229237914076875828649592710210000807600064859602835920471133726883379696837490816821070420102798104802287123087943056749301818598327272850521670433408484469234089015545169482934531346930799780133905028486301193956304162271940461650397542163083553675916186666395029132762205978850109569431786864791937743450382500269173499237218852294584347810142958683083582032978870539114019250242187848891916558039726774167764515731020286971870862393544038959354889590561972835020761087234063289439733014667017482886322993796312898873341625061906800907130387590416412361841644456717302912999712373575363123795378313323495555807364008589849830327016592602040901103621817531161119977939292790797613677479424759540517385981144509719089164530425805610513351621954675703340604500152088867357867618621512467610974883837170580843238000130053662955397384028308756433921635849941124605423592660580396039985220789498623798546408365405569719972939844996858401562444458769374793142799977112501556426416576359278120664897717561066333631797658802229458372154337160366206166433739013475664635046702510762178410935678916330234079095662231076231105771673575796377973028299427020694812343890191317521262485668501693534268945695696401983658608431420008078204865490654281981300719527863667408860246373905087302349898412489645992465855824417659984570138488340168133165190573344935630512186129351602739971183776641200762776377832739920226594196713837211448247395119491603676472585560805067210701799878944170127519530261591020732741414306508220120054560038048598090756431150330072632492146098391567880505478402504830338235032529316560679479861518806137545925128452600025983809259206287213873065348184084479649144005728228346441825838164744391049465570582109970132110000703594191877818159064094979259662214871943009958339550331917136924970471429176771851633067794737822365473098569410119080844920231267652071267633628382362044913064173121225757720218895940309293068001188661301089182924756103040179647393066336314131962814476006644627109342653985722819372198606529079985811183876552259731396254262929364516312624679124379857062426520708016185664473133750473210876623122752319541248302952820351976638243917989800950241614487395265964760053254710459618994893909121147871501109525986596800620140449766556417770551279766955455451637775991640302392581221716273302598919111860308426088674192061796137484683453746904129981122316608947247797794973286063602322277127718535882780475988460864842630368184672776493569553805833707446750133453337527303640853315995403265431075137305974231443262714316228977204903694989444649390781576726552769096001330325921237683538472361750151137777898046867609707997342201304239891769141561243776967805019188994800938949096327997219504412816076759979769026604083946987643352364694508067876682739504176662846047870075664839151944915127804225609600234830504667433100838718809897990) ∧ ¬Claim (1.24265951924320192139001220864389998019941628540826820569454474345318974770930723327370384457046888686199841103537670860470147351289908252473243527910801342002526756596147947511365774724046971620034809574624029661804362901512333983838919245080288878633384714095815185106361865246893237312853442986960000724754668636211441063283626338048243022018242925676178096784615512814814344606327744702921488697232939394965866539014892550872824265327716078061100914291458873000498596487804384253212063088223361215913652452411715121602858932370330093063932560915909275269555286190972219965344149823828466832250344630368393903568399540942588887322686304460571326937691122994055536466743479507493507701693324496836721414863282180634857324829067166743728926096888862233010828405003143017414909162785665179688106123181874215407163770810888383723224464215767492912958055013314538615233358616464511820349212570534298372545968698632864091987771529578901092536873334352094965894790043970465923245534591710316997423649886942707540746666734890927794170313440221860207191612212950820632874515240724294077803273633978408087275204482147989516104965186125364206747747452295252247280444675261877127285532800878180595885534464657677093283100183403368875217206001889461869725231592206824068016739453685305878172604695954264651871138679126326008491535779957063399652773312440909706512469609357396342773755378156008228677132286577063165897884341123704927700469126715574956016679842356005693814483761501996113497490668899390160879839908068326864623601567207458828440423445330464757849444781779663872600757680652394523570791127448487483842767221030548454349924485780330670482275997199066144511210658920701503109138436294674359331081825403525788273482372127313114453354045571095835737009824767261244429425126355489856197245089324668576830558402590813645405712815705934262824848737548241260623981270284624448167764109840065475665399201895194768083204854051933462294256815601888295288571658873793538020565830136153494280495365748257466883165951118445841668464766509916448572040744587998407856346872891768825538593369060462442181229513048954936222025805042058434168579607568063193251760184246292350041085132630638744571479757482116463438729835880560606064338169318483580634539110137680068530088309176817178304409300310248319275851950292751113843209176454535304096993100352093231042393889840787288445447692992843544100203672006667678507599085564609986852574478857499220849672942952825462778512739984649857343358870881393894817834865066255766797426772950563481764659225811327719631010888368784195335058241397622420971399110307803781612010957832367458383486542673656383265430620567662361220956322980780367654284640952445267209607532822298259575592460432641645538797304418888335080569048664232591974834188549255779577552653222723598228184064819714272238548847176269107686311112923737518122150150425519237585802078592620498943095884479907359643220588148106683604273625888492634906716918922156168870827650527063419363537498983050096585847736342038794162040595661243798364732166033590141274372568758319858871391866354522041754826724353483422331477351951566358120415145101834591418097765377805412852456259279172762323068866840520625200210329774497208166994385456891480502682150973866672480543244466623943310628768832337741782581376465548151074896998360022020189532843216578102816592027787348632199200641806093439594551152877403316373051409072740668846505181604155310903334608467331652897377526694750967325593392760583821857332870247007538097618864573298054632361857404937225620897912788636030158092067749088278337518120378241060843123306419374340931943730549120434376472174293027499649210595082891763043214245827604740447240441951180980540195188032844241407946379217368680211689842476978658192946602948232620956301227626430164085098144003261609704061920240319246411669097742624941660270312622427390710174653101929440177184076605725156446413218506954873437081397501183829878486577664556525208303684068545294696560921196706176583691977066064565944926603118515595150147924495072632389914732529692024596717841618759726259507049063748330043172454607478913610495533864102111624939573282769316142793522033710454639151145462559529845994362681689232280202121588043535635917956746747488530422805690286577255870433223724853329419479152236013631830608294507670311696101659596783352848212780176751226638184838879189879668483347919023535057436255191313067953250465238124009832635386874978466529466082573939348421720776020752812799351009219910001516035293299607999268979423683010556130348693136819773342742731027933826558577143081175269063608324905172579253490048257015676456726308908379063215764709152830988902005383285034904487147832947579114841437537946760290464094473050931901240981302332335131625931160386164886495833543399196922017973972073130976035036908870008235693870897478476102597825996002629693493517229237914076875828649592710210000807600064859602835920471133726883379696837490816821070420102798104802287123087943056749301818598327272850521670433408484469234089015545169482934531346930799780133905028486301193956304162271940461650397542163083553675916186666395029132762205978850109569431786864791937743450382500269173499237218852294584347810142958683083582032978870539114019250242187848891916558039726774167764515731020286971870862393544038959354889590561972835020761087234063289439733014667017482886322993796312898873341625061906800907130387590416412361841644456717302912999712373575363123795378313323495555807364008589849830327016592602040901103621817531161119977939292790797613677479424759540517385981144509719089164530425805610513351621954675703340604500152088867357867618621512467610974883837170580843238000130053662955397384028308756433921635849941124605423592660580396039985220789498623798546408365405569719972939844996858401562444458769374793142799977112501556426416576359278120664897717561066333631797658802229458372154337160366206166433739013475664635046702510762178410935678916330234079095662231076231105771673575796377973028299427020694812343890191317521262485668501693534268945695696401983658608431420008078204865490654281981300719527863667408860246373905087302349898412489645992465855824417659984570138488340168133165190573344935630512186129351602739971183776641200762776377832739920226594196713837211448247395119491603676472585560805067210701799878944170127519530261591020732741414306508220120054560038048598090756431150330072632492146098391567880505478402504830338235032529316560679479861518806137545925128452600025983809259206287213873065348184084479649144005728228346441825838164744391049465570582109970132110000703594191877818159064094979259662214871943009958339550331917136924970471429176771851633067794737822365473098569410119080844920231267652071267633628382362044913064173121225757720218895940309293068001188661301089182924756103040179647393066336314131962814476006644627109342653985722819372198606529079985811183876552259731396254262929364516312624679124379857062426520708016185664473133750473210876623122752319541248302952820351976638243917989800950241614487395265964760053254710459618994893909121147871501109525986596800620140449766556417770551279766955455451637775991640302392581221716273302598919111860308426088674192061796137484683453746904129981122316608947247797794973286063602322277127718535882780475988460864842630368184672776493569553805833707446750133453337527303640853315995403265431075137305974231443262714316228977204903694989444649390781576726552769096001330325921237683538472361750151137777898046867609707997342201304239891769141561243776967805019188994800938949096327997219504412816076759979769026604083946987643352364694508067876682739504176662846047870075664839151944915127804225609600234830504667433100838718809901340) := by
  refine fun F => Lattice1D.bounds (Numerics.energy_near F) ?_ ?_ <;>
    (simp only [Numerics.energy, Numerics.energyHigh, Numerics.energyLow, Numerics.error]; norm_num)
```
